# 12 electrons in a trap: bounds proved in Lean

## Problem

I want rigorous lower and upper bounds on the lowest energy of an artificial atom, 12 electrons in a three-dimensional harmonic trap with no nucleus, in hartree. The trap is centred on the origin, and its frequencies along x, y and z are 0.023, 0.023 and 0.023 in atomic units. The electrons are nonrelativistic and repel by Coulomb's law. The energy is the lowest over all spin states.

## Result

The exact value is between 3.9801607 and 4.11212. The bounds differ by 3.2% of the upper one.

## The claim in Lean 4

```lean
import Mathlib

open MeasureTheory

abbrev Space := EuclideanSpace ℝ (Fin 3)

/-- `N` quantum particles: their masses, their potential energy, and a condition on their wave function. -/
structure Particles (N : ℕ) where
  mass : Fin N → ℝ
  potential : (Fin N → Space) → ℝ
  Allowed : ((Fin N → Space) → ℝ) → Prop

def Particles.IsState {N : ℕ} (S : Particles N) (ψ : (Fin N → Space) → ℝ) : Prop :=
  ContDiff ℝ (⊤ : ℕ∞) ψ ∧ HasCompactSupport ψ ∧ S.Allowed ψ ∧ ∫ x, ψ x ^ 2 = 1

noncomputable def kinetic {N : ℕ} (mass : Fin N → ℝ) (ψ : (Fin N → Space) → ℝ)
    (x : Fin N → Space) : ℝ :=
  ∑ i, ∑ k, fderiv ℝ ψ x (Pi.single i (EuclideanSpace.single k 1)) ^ 2 / (2 * mass i)

noncomputable def Particles.energy {N : ℕ} (S : Particles N) (ψ : (Fin N → Space) → ℝ) : ℝ :=
  ∫ x, (kinetic S.mass ψ x + S.potential x * ψ x ^ 2)

noncomputable def Particles.groundEnergy {N : ℕ} (S : Particles N) : ℝ :=
  sInf (S.energy '' {ψ | S.IsState ψ})

/-- The Pauli principle for electrons, of which the first `up` have spin up and the rest spin down. -/
def Pauli {N : ℕ} (up : ℕ) (ψ : (Fin N → Space) → ℝ) : Prop :=
  ∀ i j : Fin N, i ≠ j → (i.val < up ↔ j.val < up) → ∀ x, ψ (x ∘ Equiv.swap i j) = -ψ x

/-- The Coulomb energy of electrons at `x`, among nuclei given as (charge, position). -/
noncomputable def coulomb {N : ℕ} (nuclei : List (ℝ × Space)) (x : Fin N → Space) : ℝ :=
  ∑ i, ((∑ j ∈ Finset.Iio i, 1 / ‖x i - x j‖) - (nuclei.map fun n => n.1 / ‖x i - n.2‖).sum)

/-- The Coulomb repulsion of the nuclei, with each pair counted once. -/
noncomputable def nuclearRepulsion : List (ℝ × Space) → ℝ
  | [] => 0
  | n :: rest => (rest.map fun m => n.1 * m.1 / ‖n.2 - m.2‖).sum + nuclearRepulsion rest

/-- `N` electrons, `up` of them with spin up, among fixed nuclei. -/
noncomputable def molecule (N up : ℕ) (nuclei : List (ℝ × Space)) : Particles N where
  mass _ := 1
  potential x := coulomb nuclei x + nuclearRepulsion nuclei
  Allowed := Pauli up

/-- The same particles, with a further condition on their wave function. -/
def Particles.restrict {N : ℕ} (S : Particles N) (P : ((Fin N → Space) → ℝ) → Prop) : Particles N :=
  { S with Allowed := fun ψ => S.Allowed ψ ∧ P ψ }

/-- The same particles, with `V` added to their potential energy. -/
def Particles.perturb {N : ℕ} (S : Particles N) (V : (Fin N → Space) → ℝ) : Particles N :=
  { S with potential := fun x => S.potential x + V x }

/-- The energy levels, by the min-max principle. They are counted from 0, with multiplicity. -/
noncomputable def Particles.level {N : ℕ} (S : Particles N) (k : ℕ) : ℝ :=
  sInf {E | ∃ ψ : Fin (k + 1) → (Fin N → Space) → ℝ, ∀ c : Fin (k + 1) → ℝ, ∑ a, c a ^ 2 = 1 →
    S.IsState (∑ a, c a • ψ a) ∧ S.energy (∑ a, c a • ψ a) ≤ E}

noncomputable def mean {N : ℕ} (f ψ : (Fin N → Space) → ℝ) : ℝ :=
  ∫ x, f x * ψ x ^ 2

/-- The value of `A` in the ground state, or its least value if there are several: the lower limit of
`A ψ` as the energy of `ψ` tends to the lowest. -/
noncomputable def Particles.groundValue {N : ℕ} (S : Particles N) (A : ((Fin N → Space) → ℝ) → ℝ) : ℝ :=
  sSup {a | ∃ ε > 0, ∀ ψ, S.IsState ψ → S.energy ψ ≤ S.groundEnergy + ε → a ≤ A ψ}

/-- The energy of electrons at `x` in a harmonic trap with frequencies `ω` along the three axes. -/
noncomputable def trap {N : ℕ} (ω : Fin 3 → ℝ) (x : Fin N → Space) : ℝ :=
  ∑ i, ∑ k, (ω k * x i k) ^ 2 / 2

noncomputable def quantity : ℝ :=
  ((molecule 12 6 []).perturb (trap ![0.023, 0.023, 0.023])).groundEnergy

def Claim (bound : ℝ) : Prop :=
  bound ≤ quantity
```

## Numerical facts

These assertions were checked in ball arithmetic. The proof assumes them, as the proposition `Facts` about exact real numbers, with their definitions in the namespace `Numerics`. A body of `...` stands for an array in the certificate.

```python
# Left out here: 67 repetitive lines, which define qm_eliminate, qm_gauss_derivative, qm_gauss_coefficient, qm_boys_down, qm_hermite_coulomb, qm_expansion, qm_product, qm_overlap, qm_slopes, qm_triple.

# Sparse polynomials. Polynomial n has pSz(n) terms. A monomial is coded by six digits in base 32.
def pSz(n: Nat) -> Nat: ...
def pOc(n: Nat) -> Nat: ...
def pOv(n: Nat) -> Nat: ...
def pCodes(i: Nat) -> Nat: ...
def pVals(i: Nat) -> Real: ...
def pCd(n: Nat, i: Nat) -> Nat:
    return pCodes(pOc(n) + i)
def pCo(n: Nat, i: Nat) -> Real:
    return pVals(pOv(n) + i)
def pEx(c: Nat, k: Nat) -> Nat:
    return c // (1 if k == 0 else 32 if k == 1 else 1024 if k == 2 else 32768 if k == 3 else 1048576 if k == 4 else 33554432) % 32
def pBs(f: Nat, c: Nat, lo: Nat, hi: Nat) -> Nat:
    return lo if f == 0 else lo if hi <= lo + 1 else pBs(f - 1, c, lo, (lo + hi) // 2) if c < pCodes((lo + hi) // 2) else pBs(f - 1, c, (lo + hi) // 2, hi)
def pFind(n: Nat, c: Nat) -> Nat:
    return pBs(30, c, pOc(n), pOc(n) + pSz(n)) - pOc(n)
def pTo(l: Nat, r: Nat, o: Nat, a: Nat, b: Nat) -> Nat:
    return pFind(o, pCd(l, a) + pCd(r, b))
def pGuess(r: Nat, c: Nat, d: Nat) -> Nat:
    return pSz(r) if c < d or c % 32 < d % 32 or c % 1048576 < d % 1048576 or c % 33554432 < d % 33554432 else pFind(r, c - d) if pCd(r, pFind(r, c - d)) + d == c else pSz(r)
def pHit(l: Nat, r: Nat, o: Nat, i: Nat, a: Nat) -> Nat:
    b = pGuess(r, pCd(o, i), pCd(l, a))
    return b if b < pSz(r) and pTo(l, r, o, a, b) == i else pSz(r)
def pOk(l: Nat, r: Nat, o: Nat) -> Nat:
    return 1 if all(pTo(l, r, o, a, b) < pSz(o) and pHit(l, r, o, pTo(l, r, o, a, b), a) == b
        and all(pEx(pCd(o, pTo(l, r, o, a, b)), k) == pEx(pCd(l, a), k) + pEx(pCd(r, b), k) for k in range(6))
        for a in range(pSz(l)) for b in range(pSz(r))) else 0
def pMul(l: Nat, r: Nat, o: Nat, i: Nat) -> Real:
    return sum(pCo(l, a) * pCo(r, pHit(l, r, o, i, a)) if pHit(l, r, o, i, a) < pSz(r) else 0 for a in range(pSz(l)))
def pMk(a: Nat, b: Nat, c: Nat, d: Nat, e: Nat, f: Nat) -> Nat:
    return a + 32 * (b + 32 * (c + 32 * (d + 32 * (e + 32 * f))))
def pIs(n: Nat, i: Nat, c: Nat, v: Real) -> Nat:
    return 1 if pCd(n, i) == c and pCo(n, i) == v else 0

mKap = real(0.036)
mNG = 5
@table(5)
def mCG(i: Nat) -> Real:
    return real(30178831541107) / real(30198947038245) if i == 0 else real(4022938822979) / real(7877986183890) if i == 1 else -real(19930005915875) / real(108716209337682) if i == 2 else real(10145881562500) / real(54358104668841) if i == 3 else -real(6452734375000) / real(54358104668841) if i == 4 else 0
mNH = 12
@table(12)
def mCH(i: Nat) -> Real:
    return real(126310954110692676821041…(105 characters)) / real(178652106172242309248895…(105 characters)) if i == 0 else real(202224143052430121094678…(101 characters)) / real(571686739751175389596466…(101 characters)) if i == 1 else real(308575421576922589871312…(100 characters)) / real(114337347950235077919293…(101 characters)) if i == 2 else real(224442652712049326714602621765507784417006480611520298276496204044312516534816392625043171596484375) / real(103943043591122798108448…(100 characters)) if i == 3 else real(6935202588082894210642968465834103145448945542124535278668693986358195859658015836342271630859375) / real(64964402244451748817780261434087807722766848627935994039675840215217956644470712709162465396523008) if i == 4 else real(62119166775152698693157134584533450007745621574721308600755313108529378486651501006927490234375) / real(331451031859447698049899293031060243483504329734367316528958368444989574716687309740624823451648) if i == 5 else real(279059109913736777825788765129446672674305628212093959708623923271876779870173782825469970703125) / real(398777022705898011716285086927994355441091146711660677698903037035378082081014419531689240715264) if i == 6 else real(49849771688473719561192945429336667890394553845759400047896621031895675697889506816864013671875) / real(174464947433830380125874725530997530505477376686351546493270078702977910910443808545114042812928) if i == 7 else -real(155299029513563139007793623616297974505424246806539432087316485855973971061408519744873046875) / real(123909763802436349521217844837356200643094727760192859725333862715183175362531114023518496316) if i == 8 else -real(8438351538116086055074644112504403831782734562824524803096172629934316501021385192871093750) / real(14815297845943476573189090143596937033413500058283928880202961846380597054215676676725037603) if i == 9 else real(499121706388497425466295994231936715995391396186442142604211582302078604698181152343750000000) / real(340751850456699961183349073302729551768510501340530364244668122466753732246960563564675864869) if i == 10 else real(351334726812184906558157198538712531616052365310870046977881375700235366821289062500000000000) / real(340751850456699961183349073302729551768510501340530364244668122466753732246960563564675864869) if i == 11 else 0
mNT = 16
# Left out here: 5 repetitive lines, which define mCT, lE.

def lN() -> Nat: ...
def lD() -> Nat: ...
def lNode(i: Nat) -> Real: ...
def lW(L: Nat, a: Nat, i: Nat) -> Real: ...
def lX(r: Nat, s: Nat, i: Nat, j: Nat) -> Nat: ...
def lP(s: Nat, i: Nat, j: Nat, L: Nat) -> Nat: ...
def lZ(s: Nat, i: Nat, j: Nat, L: Nat) -> Nat: ...
def lM(s: Nat, L: Nat, a: Nat, b: Nat) -> Nat: ...
def lQ(s: Nat, L: Nat, a: Nat, b: Nat) -> Nat: ...
def lO(s: Nat, L: Nat) -> Nat: ...
def lB(s: Nat, L: Nat, a: Nat) -> Nat: ...
def lF(a: Nat, i: Nat) -> Real: ...
def lI(L: Nat, a: Nat) -> Nat: ...
def lSw(p: Nat, i: Nat) -> Nat: ...
def lMx(k: Nat) -> Nat: ...
def lNs() -> Nat: ...
def lSm(b: Nat) -> Nat: ...
def lSb(b: Nat) -> Nat: ...
def lSq(b: Nat) -> Nat: ...
def lSi(b: Nat, a: Nat, k: Nat) -> Nat: ...
def lSc(b: Nat, a: Nat, k: Nat) -> Real: ...
def lDim(b: Nat) -> Nat: ...
def lOff(b: Nat) -> Nat: ...
def lMat(i: Nat) -> Real: ...
def lG(b: Nat, i: Nat, j: Nat) -> Real:
    return lMat(lOff(b) + max(i, j) * (max(i, j) + 1) // 2 + min(i, j)) if i < lDim(b) and j < lDim(b) else 0
def lT(s: Nat) -> Nat:
    return 32 if s == 0 else 1024
def lU(s: Nat) -> Nat:
    return 33554432 if s == 0 else 1048576
def lSg(p: Nat, k: Nat) -> Nat:
    return k // 3 * 3 + (3 + 2 * p - k % 3) % 3
def lLit(n: Nat, r: Nat, s: Nat, a: Real, b: Real) -> Nat:
    return 1 if (pSz(n) == 8 and pIs(n, 0, 0, 1) == 1 and pIs(n, 1, lT(r), a) == 1 and pIs(n, 2, lT(s), b) == 1
        and pIs(n, 3, 0 if r == s else 32768, a * b) == 1 and pIs(n, 4, 2, -1) == 1 and pIs(n, 5, 1 + lU(r), -a) == 1
        and pIs(n, 6, 1 + lU(s), -b) == 1 and pIs(n, 7, lU(r) + lU(s), -a * b) == 1) else 0
# Polynomials 0 to 3 are nonnegative multipliers. Number 4 lists every monomial of the certificate.
assert (pSz(0) == 1 and pIs(0, 0, 0, 1) == 1 and pSz(1) == 2 and pIs(1, 0, 0, 1) == 1 and pIs(1, 1, 2, -1) == 1
    and pSz(2) == 2 and pIs(2, 0, 0, 1) == 1 and pIs(2, 1, 67108864, -1) == 1
    and pSz(3) == 5 and pIs(3, 0, 0, 1) == 1 and pIs(3, 1, 2, -1) == 1 and pIs(3, 2, 64, -1) == 1 and pIs(3, 3, 67108864, -1) == 1 and pIs(3, 4, 33554465, 2) == 1)
assert all(lLit(lX(r, s, i, j), r, s, lNode(i), lNode(j)) == 1 for r in range(2) for s in range(2) for i in range(lN()) for j in range(lN()))
assert all(lP(s, i, j, 0) == 0 and pOk(lX(0, s, i, j), 0, lP(s, i, j, 1)) == 1
    and all(pCo(lP(s, i, j, 1), k) == pMul(lX(0, s, i, j), 0, lP(s, i, j, 1), k) for k in range(pSz(lP(s, i, j, 1))))
    and all(pOk(lX(s, s, j, j), lP(s, i, j, L), lZ(s, i, j, L)) == 1
        and pOk(lX(0, s, i, j), lP(s, i, j, L + 1), lP(s, i, j, L + 2)) == 1 and pOk(lX(0, 0, i, i), lZ(s, i, j, L), lP(s, i, j, L + 2)) == 1
        and all(pCo(lZ(s, i, j, L), k) == pMul(lX(s, s, j, j), lP(s, i, j, L), lZ(s, i, j, L), k) for k in range(pSz(lZ(s, i, j, L))))
        and all(pCo(lP(s, i, j, L + 2), k) == (2 * real(L) + 3) * pMul(lX(0, s, i, j), lP(s, i, j, L + 1), lP(s, i, j, L + 2), k)
            - (real(L) + 1) ** 2 * pMul(lX(0, 0, i, i), lZ(s, i, j, L), lP(s, i, j, L + 2), k) for k in range(pSz(lP(s, i, j, L + 2))))
        for L in range(lN() - 2))
    for s in range(2) for i in range(lN()) for j in range(lN()))
assert all(pOk(0, lM(s, L, a, b), lO(s, L)) == 1 and pOk(0, lP(s, a, b, L), lO(s, L)) == 1
    and all(pMul(0, lM(s, L, a, b), lO(s, L), k) == sum(lW(L, a, i) * lW(L, b, j) * pMul(0, lP(s, i, j, L), lO(s, L), k)
        for i in range(L + 1) for j in range(L + 1)) for k in range(pSz(lO(s, L))))
    and pOk(lB(0, L, a), lB(s, L, b), lQ(s, L, a, b)) == 1 and pOk(lM(s, L, a, b), lQ(s, L, a, b), 4) == 1
    for s in range(2) for L in range(lN()) for a in range(L + 1) for b in range(L + 1))
def lEx(L: Nat, a: Nat, i: Nat, k: Nat) -> Nat:
    return pEx(pCd(lB(0, L, a), i), k)
def lTwo(s: Nat, a: Nat, b: Nat, c: Nat) -> Nat:
    return a + lT(s) * b + lU(s) * c
assert all(pSz(lB(s, L, a)) == pSz(lB(0, L, a)) and all(pCd(lB(s, L, a), i) == lTwo(s, lEx(L, a, i, 0), lEx(L, a, i, 1), lEx(L, a, i, 5))
    and lEx(L, a, i, 0) + lEx(L, a, i, 1) + lEx(L, a, i, 5) + 3 <= lD() for i in range(pSz(lB(0, L, a))))
    for s in range(2) for L in range(lN()) for a in range(L + 1))
assert (2 <= lN() and lN() <= 7 and lD() < 32 and mNG + mNG + mNH <= lD() + 3 and mNT <= lD() + 1 and lNode(0) == 0 and lNode(1) == 1
    and lW(1, 0, 0) == 1 and lW(1, 0, 1) == 0 and lW(1, 1, 0) == -1 and lW(1, 1, 1) == 1)
@table(32, 32, 32)
def lAt(a: Nat, b: Nat, c: Nat) -> Nat:
    return pFind(4, lTwo(0, a, b, c))
assert all(lD() < a + b + c or (lAt(a, b, c) < pSz(4) and pCd(4, lAt(a, b, c)) == lTwo(0, a, b, c)) for a in range(32) for b in range(32) for c in range(32))
assert all(lSw(p, i) < pSz(4) and lSw(p, lSw(p, i)) == i and all(pEx(pCd(4, lSw(p, i)), k) == pEx(pCd(4, i), lSg(p, k)) for k in range(6))
    for p in range(3) for i in range(pSz(4)))
assert all(lSm(b) < 4 and pOk(lSb(b), lSb(b), lSq(b)) == 1 and pOk(lSm(b), lSq(b), 4) == 1 for b in range(lNs()))
assert all(psd(lDim(b), lambda i, j: lG(b, i, j)) for b in range(lNs() + lN()))
def lXk(L: Nat, a: Nat, b: Nat, i: Nat, j: Nat) -> Real:
    return lG(lNs() + L, lI(L, a) + i, lI(L, b) + j) + (lF(a, i) * lF(b, j) / 2 if L == 1 else 0)
def lXs(b: Nat, i: Nat, j: Nat) -> Real:
    return sum(lSc(b, i, k) * lSc(b, j, l) * lG(b, lSi(b, i, k), lSi(b, j, l)) for k in range(2) for l in range(2))
@table(2, lN(), lN(), lN(), lMx(0))
def lQk(s: Nat, L: Nat, a: Nat, b: Nat, i: Nat) -> Real:
    return sum(lXk(L, a, b, k, pHit(lB(0, L, a), lB(s, L, b), lQ(s, L, a, b), i, k)) if pHit(lB(0, L, a), lB(s, L, b), lQ(s, L, a, b), i, k) < pSz(lB(s, L, b)) else 0
        for k in range(pSz(lB(0, L, a)))) if i < pSz(lQ(s, L, a, b)) else 0
@table(lNs(), lMx(1))
def lQs(b: Nat, i: Nat) -> Real:
    return sum(lXs(b, k, pHit(lSb(b), lSb(b), lSq(b), i, k)) if pHit(lSb(b), lSb(b), lSq(b), i, k) < pSz(lSb(b)) else 0
        for k in range(pSz(lSb(b)))) if i < pSz(lSq(b)) else 0
def lK(s: Nat, i: Nat) -> Real:
    return sum(pCo(lM(s, L, a, b), k) * lQk(s, L, a, b, pHit(lM(s, L, a, b), lQ(s, L, a, b), 4, i, k)) if pHit(lM(s, L, a, b), lQ(s, L, a, b), 4, i, k) < pSz(lQ(s, L, a, b)) else 0
        for L in range(lN()) for a in range(L + 1) for b in range(L + 1) for k in range(pSz(lM(s, L, a, b))))
def lS(i: Nat) -> Real:
    return sum(pCo(lSm(b), k) * lQs(b, pHit(lSm(b), lSq(b), 4, i, k)) if pHit(lSm(b), lSq(b), 4, i, k) < pSz(lSq(b)) else 0
        for b in range(lNs()) for k in range(pSz(lSm(b))))
def lDl(a: Nat, b: Nat, c: Nat, i: Nat) -> Real:
    return 1 if i == lAt(a, b, c) else 0
def lDv(m: Nat, a: Nat, b: Nat, c: Nat, i: Nat) -> Real:
    return (a*(lDl(a-1,b,c,i)+lDl(a,b,c,i))+c*(lDl(a,b+1,c-1,i)+lDl(a+1,b+1,c-1,i))-(real(a)+c+3)*(lDl(a+1,b,c,i)+lDl(a+2,b,c,i))-2*lDl(a,b,c,i)+2*lDl(a+2,b,c,i)) if m == 0 else (
        a*(lDl(a-1,b+1,c,i)+lDl(a,b+1,c,i))+c*(lDl(a,b,c-1,i)+lDl(a+1,b,c-1,i))-(real(a)+c+3)*(lDl(a,b,c+1,i)+lDl(a+1,b,c+1,i))-2*lDl(a,b+1,c,i)+2*lDl(a+1,b,c+1,i))
@table(pSz(4))
def lTot(i: Nat) -> Real:
    return (66 / mKap * sum(mCG(a) * sum(mCG(b) * sum(mCH(c) * lDl(a, b, c, i) for c in range(mNH)) for b in range(mNG)) for a in range(mNG))
        + 6 * 0.023 ** 2 / mKap ** 4 * sum(mCT(a) * lDl(a, 0, 0, i) for a in range(mNT))
        + 66 * sum(lF(m, k) * lDv(m, lEx(1, m, k, 0), lEx(1, m, k, 1), lEx(1, m, k, 5), i) for m in range(2) for k in range(pSz(lB(0, 1, m))))
        - 132 * lK(0, i) - 1320 * lK(1, i) - lS(i) - lE() * lDl(0, 0, 0, i))
def lR1(i: Nat) -> Real:
    return lTot(i) + lTot(lSw(0, i))
lRes = sum(abs(lR1(i) + lR1(lSw(1, i)) + lR1(lSw(2, i))) for i in range(pSz(4)))
lBound = real(3.9801607)
assert lBound <= show(mKap ** 2 * (lE() - show(lRes) / 6))

def uK() -> Nat: ...
def uA(a: Nat, i: Nat) -> Real: ...
def uX(a: Nat, i: Nat, k: Nat) -> Real: ...
def uC(a: Nat) -> Real: ...
# The group: element g permutes the axes, reflects them, and may exchange the spins.
def uPm(g: Nat, k: Nat) -> Nat:
    return (g + (1 + g // 3 % 2) * k) % 3
def uSg(g: Nat, k: Nat) -> Nat:
    return g // 6 // 2 ** k % 2
def uFl(g: Nat, i: Nat) -> Nat:
    return (i + g // 48 * 6) % 12
def uRat(a: Real, b: Real, r: Real) -> Real:
    return a * b / (a + b) * (3 - 2 * (a * b / (a + b)) * r)
def uOv(a: Real, b: Real, r: Real) -> Real:
    return sqrt(pi / (a + b)) ** 3 * exp(-(a * b / (a + b)) * r)
def uCo(q: Real, r: Real) -> Real:
    return erf(sqrt(r / q)) / sqrt(r) if 0.000001 < r else 2 / sqrt(pi * q) * boys(0, r / q)
def uMul(g: Nat, h: Nat) -> Nat: ...
assert all(uMul(g, h) < 96 and all(uMul(g, h) != uMul(g, f) or h == f for f in range(96))
    and all(uFl(uMul(g, h), i) == uFl(h, uFl(g, i)) for i in range(12))
    and all(uPm(uMul(g, h), k) == uPm(h, uPm(g, k)) and uSg(uMul(g, h), k) == (uSg(g, k) + uSg(h, uPm(g, k))) % 2 for k in range(3))
    for g in range(96) for h in range(96))
assert all(0 < uA(a, i) for a in range(uK()) for i in range(12))
uE = real(4.11212)
def uEl(a: Nat, b: Nat, g: Nat, mode: Nat) -> Real:
    @table(12)
    def B(i: Nat) -> Real:
        return uA(b, uFl(g, i))
    @table(12, 3)
    def Y(i: Nat, k: Nat) -> Real:
        return (-1) ** uSg(g, k) * uX(b, uFl(g, i), uPm(g, k))
    @table(12, 12)
    def r(i: Nat, j: Nat) -> Real:
        return sum((uX(a, i, k) - Y(j, k)) ** 2 for k in range(3))
    @table(12, 12)
    def S0(i: Nat, j: Nat) -> Real:
        return uOv(uA(a, i), B(j), r(i, j)) if i // 6 == j // 6 else 0
    @table(12, 12)
    def S1(i: Nat, j: Nat) -> Real:
        return qm_eliminate(0, i, j, S0(i, j), S0(i, 0), S0(0, j), S0(0, 0))
    @table(12, 12)
    def S2(i: Nat, j: Nat) -> Real:
        return qm_eliminate(1, i, j, S1(i, j), S1(i, 1), S1(1, j), S1(1, 1))
    @table(12, 12)
    def S3(i: Nat, j: Nat) -> Real:
        return qm_eliminate(2, i, j, S2(i, j), S2(i, 2), S2(2, j), S2(2, 2))
    @table(12, 12)
    def S4(i: Nat, j: Nat) -> Real:
        return qm_eliminate(3, i, j, S3(i, j), S3(i, 3), S3(3, j), S3(3, 3))
    … (23 more lines like those above)
        return qm_eliminate(11, i, j, S11(i, j), S11(i, 11), S11(11, j), S11(11, 11))
    dt = S0(0, 0) * S1(1, 1) * S2(2, 2) * S3(3, 3) * S4(4, 4) * S5(5, 5) * S6(6, 6) * S7(7, 7) * S8(8, 8) * S9(9, 9) * S10(10, 10) * S11(11, 11)
    @table(12, 12)
    def q(i: Nat, j: Nat) -> Real:
        return 1 / (uA(a, i) + B(j))
    @table(12, 12, 3)
    def P(i: Nat, j: Nat, k: Nat) -> Real:
        return (uA(a, i) * uX(a, i, k) + B(j) * Y(j, k)) * q(i, j)
    return dt if mode == 0 else dt * (-uE + sum(S0(i, k) * (uRat(uA(a, i), B(k), r(i, k))
        + 0.023 ** 2 / 2 * (3 / 2 * q(i, k) + sum(P(i, k, c) ** 2 for c in range(3)))) * S12(k, i) for i in range(12) for k in range(12))
        + sum(S0(i, k) * S0(j, l) * uCo(q(i, k) + q(j, l), sum((P(i, k, c) - P(j, l, c)) ** 2 for c in range(3)))
        * (S12(k, i) * S12(l, j) - S12(k, j) * S12(l, i)) if i // 6 == k // 6 and j // 6 == l // 6 and k != l else 0
        for i in range(12) for j in range(i) for k in range(12) for l in range(12)))
assert all(0 < abs(uEl(a, b, g, 0)) for a in range(uK()) for b in range(a + 1) for g in range(96))
@table(uK(), uK())
def uM(a: Nat, b: Nat) -> Real:
    return sum(uEl(a, b, g, 1) for g in range(96)) if b <= a else 0
assert show(sum(uC(a) * (uM(a, b) if b <= a else uM(b, a)) * uC(b) for a in range(uK()) for b in range(uK()))) < 0
```

The certificate's arrays, by value or by size: lW: 5 × 5 × 5; lX: 2 × 2 × 5 × 5; lP: 2 × 5 × 5 × 5; lZ: 2 × 5 × 5 × 5; lM: 2 × 5 × 5 × 5; lQ: 2 × 5 × 5 × 5; lO = [[0, 106, 108, 110, 112], [0, 281, 283, 285, 287]]; lB: 2 × 5 × 5; lF: 2 × 76; lI: 5 × 6; lSm = [0, 0, 0, 0, 0, 2, 2, 3, 3, 1]; lSb = [456, 458, 460, 462, 464, 466, 468, 470, 472, 474]; lSq = [457, 459, 461, 463, 465, 467, 469, 471, 473, 475]; lSi: 10 × 742 × 2; lSc: 10 × 742 × 2; pSz: 726; pOc: 726; pOv: 726; pCodes: 53006; pVals: 21455; lE = 3071.1117446888998; lN = 5; lD = 20; lNode = [0, 1, -1, 2, -2]; lSw: 3 × 18645; lMx = [2125, 14223]; lNs = 10; lDim = [160, 90, 246, 161, 125, 125, 95, 95, 70, 220, 55, 76, 64, 47, 30]; lOff = [0, 12880, 16975, 47356, 60397, 68272, 76147, 80707, 85267, 87752, 112062, 113602, 116528, 118608, 119736, 120201]; lMat: 120201; uK = 62; uA: 62 × 12; uX: 62 × 12 × 3; uC: 62; uMul: 96 × 96.

The calls to `show` printed:

```text
[0.0004433481070714885131550869 +/- 9.08e-16]
[3.980160725353622964069073 +/- 1.97e-19]
[-1.531754639174992525217086e-5 +/- 1.65e-13]
```

## Proof

Comments that start with `-->` or `/->` are Lean's own output: what is new in the first goal and its hypotheses before the next tactic, apart from very long entries. In them, … is a subterm that hasn't changed since that goal or hypothesis was last shown.

```lean
-- Left out here: 942 repetitive declarations (quad, quad_add, quad_sub, …, orbitals_of_gramSchmidt).
section
noncomputable section
namespace LB
open Finset Numerics
def mo (z : ℕ → ℝ) (c : ℕ) : ℝ := ∏ k ∈ range 6, z k ^ pEx c k
def ev (z : ℕ → ℝ) (n : ℕ) (f : ℕ → ℝ) : ℝ := ∑ i ∈ range (pSz n), f i * mo z (pCd n i)
def va (z : ℕ → ℝ) (n : ℕ) := ev z n (pCo n)
variable {l r o : ℕ} (z : ℕ → ℝ)
lemma ev_c {f g} (h : ∀ i < pSz o, f i = g i) : ev z o f = ev z o g := sum_congr rfl fun i hi => by rw [h i (mem_range.1 hi)]
lemma ev_a (f g) : ev z o (fun i => f i+g i) = ev z o f+ev z o g := by simp [ev, add_mul, sum_add_distrib]
lemma ev_b (f g) : ev z o (fun i => f i-g i) = ev z o f-ev z o g := by simp [ev, sub_mul]
lemma ev_m (c f) : ev z o (fun i => c*f i) = c*ev z o f := by simp [ev, mul_sum, mul_assoc]
lemma ev_s (s : Finset ℕ) (f : ℕ → ℕ → ℝ) : ev z o (fun i => ∑ a ∈ s, f a i) = ∑ a ∈ s, ev z o (f a) := by
  simp only [ev, sum_mul]; /-> ⊢ ∑ x ∈ range (pSz o), ∑ i ∈ s, f i x * mo z (pCd o x) = ∑ a ∈ s, ∑ i ∈ range (pSz o), f a i * mo z (pCd o i) -/ exact sum_comm
lemma gat (h : pOk l r o = 1) (X : ℕ → ℕ → ℝ) :
    ev z o (fun i => ∑ a ∈ range (pSz l), if pHit l r o i a < pSz r then X a (pHit l r o i a) else 0) = ev z l fun a => ev z r (X a) := by
  unfold pOk at h; split_ifs at h with H
  --> H : ∀ a < pSz l, ∀ b < pSz r, pTo l r o a b < pSz o ∧ pHit l r o (pTo l r o a b) a = b ∧ ∀ k < 6, pEx (pCd o (pTo l r o a b)) k = pEx (pCd l a) k + pEx (pCd r b) k
  --> h : 1 = 1
  rw [ev_s]; refine sum_congr rfl fun a ha => ?_
  --> a : ℕ;  ha : a ∈ range (pSz l)  ⊢ (ev z o fun i => …) = (fun a => ev z r (X a)) a * mo z (pCd l a)
  have H := H a (mem_range.1 ha)
  --> H : ∀ b < pSz r, pTo l r o a b < pSz o ∧ pHit l r o (pTo l r o a b) a = b ∧ ∀ k < 6, pEx (pCd o (pTo l r o a b)) k = pEx (pCd l a) k + pEx (pCd r b) k
  simp only [ev, ite_mul, zero_mul, ← sum_filter, sum_mul]; symm
  --> ⊢ ∑ i ∈ range (pSz r), X a i * mo z (pCd r i) * mo z (pCd l a) = ∑ a_1 ∈ range (pSz o) with pHit l r o a_1 a < pSz r, X a (pHit l r o a_1 a) * mo z (pCd o a_1)
  refine sum_nbij' (pTo l r o a) (pHit l r o · a) ?_ ?_ ?_ ?_ ?_ <;> simp only [mem_filter, mem_range]
  --> ⊢ ∀ a_1 < pSz r, pTo l r o a a_1 < pSz o ∧ pHit l r o (pTo l r o a a_1) a < pSz r
  · intro b hb; /-> b : ℕ;  hb : b < pSz r  ⊢ pTo l r o a b < pSz o ∧ pHit l r o (pTo l r o a b) a < pSz r -/ exact ⟨(H b hb).1, by rwa [(H b hb).2.1]⟩
  --> ⊢ ∀ (a_1 : ℕ), a_1 < pSz o ∧ pHit l r o a_1 a < pSz r → pHit l r o a_1 a < pSz r
  · exact fun _ h => h.2
  --> ⊢ ∀ a_1 < pSz r, pHit l r o (pTo l r o a a_1) a = a_1
  · exact fun b hb => (H b hb).2.1
  --> ⊢ ∀ (a_1 : ℕ), a_1 < pSz o ∧ pHit l r o a_1 a < pSz r → pTo l r o a (pHit l r o a_1 a) = a_1
  · intro i hi; simp only [pHit] at hi ⊢; split_ifs at hi ⊢ with k
    --> i : ℕ;  k : pGuess r (pCd o i) (pCd l a) < pSz r ∧ pTo l r o a (pGuess r (pCd o i) (pCd l a)) = i
    --> hi : i < pSz o ∧ pGuess r (pCd o i) (pCd l a) < pSz r
    --> ⊢ pTo l r o a (pGuess r (pCd o i) (pCd l a)) = i
    exacts [k.2, by omega]
  --> ⊢ ∀ a_1 < pSz r, X a a_1 * mo z (pCd r a_1) * mo z (pCd l a) = X a (pHit l r o (pTo l r o a a_1) a) * mo z (pCd o (pTo l r o a a_1))
  · intro b hb; rw [(H b hb).2.1, mul_assoc]; congr 1
    --> b : ℕ;  hb : b < pSz r  ⊢ mo z (pCd r b) * mo z (pCd l a) = mo z (pCd o (pTo l r o a b))
    simp only [mo, ← prod_mul_distrib]
    --> ⊢ ∏ x ∈ range 6, z x ^ pEx (pCd r b) x * z x ^ pEx (pCd l a) x = ∏ k ∈ range 6, z k ^ pEx (pCd o (pTo l r o a b)) k
    exact prod_congr rfl fun k hk => by rw [(H b hb).2.2 k (mem_range.1 hk)]; /-> k : ℕ;  hk : k ∈ range 6  ⊢ z k ^ pEx (pCd r b) k * z k ^ pEx (pCd l a) k = z k ^ (pEx (pCd l a) k + pEx (pCd r b) k) -/ ring
lemma gat2 (h : pOk l r o = 1) (f : ℕ → ℝ) :
    ev z o (fun i => ∑ a ∈ range (pSz l), if pHit l r o i a < pSz r then pCo l a * f (pHit l r o i a) else 0) = va z l * ev z r f := by
  rw [gat z h fun a b => pCo l a*f b]; simp only [ev_m]; /-> ⊢ (ev z l fun a => pCo l a * ev z r f) = va z l * ev z r f -/ simp only [mul_comm _ (ev z r f), ev_m, va]
lemma pmul (h : pOk l r o = 1) : ev z o (pMul l r o) = va z l * va z r := gat2 z h _
lemma pis (n i c v) : pIs n i c v = 1 ↔ pCd n i = c ∧ pCo n i = v := by simp [pIs]
lemma mo_e (c) : mo z c = z 0^pEx c 0*z 1^pEx c 1*z 2^pEx c 2*z 3^pEx c 3*z 4^pEx c 4*z 5^pEx c 5 := by simp [mo, prod_range_succ]
end LB
end
end

-- Module Mi
section
noncomputable section
namespace LB
open Finset Numerics
def pG (t : ℝ) : ℝ := ∑ i ∈ range mNG, mCG i*t^i
lemma pGe (t) : pG t = (30178831541107/30198947038245)*t^0+(4022938822979/7877986183890)*t^1+(-19930005915875/108716209337682)*t^2+(10145881562500/54358104668841)*t^3+(-6452734375000/54358104668841)*t^4 := by
  simp only [pG, mNG, sum_range_succ, sum_range_zero, mCG]; norm_num
def pH (t : ℝ) : ℝ := ∑ i ∈ range mNH, mCH i*t^i
lemma pHe (t) : pH t = (126310954110692676821041…(105 characters)/178652106172242309248895…(105 characters))*t^0+(202224143052430121094678…(101 characters)/571686739751175389596466…(101 characters))*t^1+(308575421576922589871312…(100 characters)/114337347950235077919293…(101 characters))*t^2+(224442652712049326714602621765507784417006480611520298276496204044312516534816392625043171596484375/103943043591122798108448…(100 characters))*t^3+(6935202588082894210642968465834103145448945542124535278668693986358195859658015836342271630859375/64964402244451748817780261434087807722766848627935994039675840215217956644470712709162465396523008)*t^4+(62119166775152698693157134584533450007745621574721308600755313108529378486651501006927490234375/331451031859447698049899293031060243483504329734367316528958368444989574716687309740624823451648)*t^5+(279059109913736777825788765129446672674305628212093959708623923271876779870173782825469970703125/398777022705898011716285086927994355441091146711660677698903037035378082081014419531689240715264)*t^6+(49849771688473719561192945429336667890394553845759400047896621031895675697889506816864013671875/174464947433830380125874725530997530505477376686351546493270078702977910910443808545114042812928)*t^7+(-155299029513563139007793623616297974505424246806539432087316485855973971061408519744873046875/123909763802436349521217844837356200643094727760192859725333862715183175362531114023518496316)*t^8+(-8438351538116086055074644112504403831782734562824524803096172629934316501021385192871093750/14815297845943476573189090143596937033413500058283928880202961846380597054215676676725037603)*t^9+(499121706388497425466295994231936715995391396186442142604211582302078604698181152343750000000/340751850456699961183349073302729551768510501340530364244668122466753732246960563564675864869)*t^10+(351334726812184906558157198538712531616052365310870046977881375700235366821289062500000000000/340751850456699961183349073302729551768510501340530364244668122466753732246960563564675864869)*t^11 := by
  simp only [pH, mNH, sum_range_succ, sum_range_zero, mCH]; norm_num
def pT (t : ℝ) : ℝ := ∑ i ∈ range mNT, mCT i*t^i
lemma pTe (t) : pT t = (87316974763855249169098878983/87316974766167718190986998792)*t^0+(-37421560624721446230381880625/18710780307035939612354356884)*t^1+(6286822227934996613398307046875/3143411091582037854875531956512)*t^2+(-6286821777787137319017314453125/3143411091582037854875531956512)*t^3+(87316810316669325779287109375/43658487383083859095493499396)*t^4+(-58210805678446415630615234375/29105658255389239396995666264)*t^5+(65490916055327485589599609375/32743865537312894321620124547)*t^6+(-65527911364204782409667968750/32743865537312894321620124547)*t^7+(196839350045338134765625000000/98231596611938682964860373641)*t^8+(-5294615786090087890625000000/2654908016538883323374604693)*t^9+(20882196937255859375000000000/10914621845770964773873374849)*t^10+(-18066744812011718750000000000/10914621845770964773873374849)*t^11+(38480908203125000000000000000/32743865537312894321620124547)*t^12+(-6684875488281250000000000000/10914621845770964773873374849)*t^13+(19836425781250000000000000000/98231596611938682964860373641)*t^14+(-3051757812500000000000000000/98231596611938682964860373641)*t^15 := by
  simp only [pT, mNT, sum_range_succ, sum_range_zero, mCT]; norm_num
lemma kp : 0 < mKap := by norm_num [mKap]
lemma bG {x : ℝ} (h : 0 ≤ x) : pG (x^2-1) ≤ x := by
  have : 0 ≤ x*(((x-27/25)*(x-61/50))^2*(6452734375000*x^3/54358104668841 + 1290546875000*x^2/2363395855167 + 49443829843750*x/54358104668841 + 1562500/2712609)) := by positivity
  rw [pGe]; /-> ⊢ 30178831541107 / 30198947038245 * (x ^ 2 - 1) ^ 0 + 4022938822979 / 7877986183890 * (x ^ 2 - 1) ^ 1 + -19930005915875 / 108716209337682 * (x ^ 2 - 1) ^ 2 + 10145881562500 / 54358104668841 * (x ^ 2 - 1) ^ 3 + -6452734375000 / 54358104668841 * (x ^ 2 - 1) ^ 4 ≤ x -/ linarith
lemma bG0 {x : ℝ} (h : 0 ≤ x) (k : 0 ≤ 2-x) : 0 ≤ pG (x-1) := by
  have e (a b : ℕ) : 0 ≤ x^a*(2-x)^b := by positivity
  rw [pGe]; /-> ⊢ 0 ≤ 30178831541107 / 30198947038245 * (x - 1) ^ 0 + 4022938822979 / 7877986183890 * (x - 1) ^ 1 + -19930005915875 / 108716209337682 * (x - 1) ^ 2 + 10145881562500 / 54358104668841 * (x - 1) ^ 3 + -6452734375000 / 54358104668841 * (x - 1) ^ 4 -/ linarith [e 0 4,e 1 3,e 2 2,e 3 1,e 4 0]
lemma bH {x : ℝ} (h : 0 ≤ x) : x*pH (1-x^2/2) ≤ 1 := by
  have : 0 ≤ ((x-33/50)*(x-24/25)*(x-32/25)*(x-157/100)*(x-179/100)*(x-193/100))^2*(171550159576262161405350194598980728328150568999448265125918640478630550205707550048828125*x^11/340751850456699961183349073302729551768510501340530364244668122466753732246960563564675864869 + 89206082979656323930782101191469978730638295879713097865477693048887886106967926025390625*x^10/10817519062117459085185684866753319103762238137794614737925972141801705785617795668719868726 + 2074804965714678480500846971311379127852102390938659736243050551409251056611537933349609375*x^9/33863537933585089310146491756792998933516571561791837440463912791727078981064403832514371664 + 2951133794193636798809201756180088021415761816056669822836226208429387770593166351318359375*x^8/10817519062117459085185684866753319103762238137794614737925972141801705785617795668719868726 + 2140871777048695691224236502890996778463053472273327173533406216387945896945893764495849609375*x^7/2643408294451975456452647356530265613719354192217447674140455737923907741067330432501727921408 + 667059240065633727756608935222059884005438025566708409696589171213854784779250621795654296875*x^6/395612125700295646543933617984121384366161851896488767558435552614462383016879384456040913408 + 3514784602943921486706563279975251875997429967999206322585528208141760944871892035007476806640625*x^5/1395719579470643041006997804247980244043819013490812371946160629623823287283550468360912342503424 + 6663980493883105552373692417037191775089530561668184337380432982246892422776758670806884765625*x^4/2461586559912950689606698067456755280500562634022596775919154549601099272105027281059810127872 + 371477691582886746377044630470100447123570055300308836168208478795860267648027484416961669921875*x^3/180092848963953940775096490870707128263718582385911273799504597370815908036587157207859657097216 + 59747059170187978810413805923851913964418115531215878763333521490485540404157924652099609375*x^2/55945149088930697491061319714926256375012787136877199452708057945479528911477892751359321088 + 27341058657319218646963998659412963564917565053146280240854299085593170291295886993408203125*x/80103281650059862316746889591826230718768308855074171943650173876482052759616073712173573376 + 59604644775390625/1153321439393953764) := by positivity
  rw [pHe]; linarith
lemma bT (x : ℝ) : x*(pT (x-1)+1) ≤ 2 := by
  rw [pTe]; linarith [sq_nonneg ((1 - 100*x/83)*(1 - 25*x/24)*(1 - 100*x/111)*(1 - 50*x/63)*(1 - 100*x/141)*(1 - 100*x/157)*(1 - 100*x/173)*(1 - 25*x/47))]
end LB
end
end

-- Module Lo
def Lo.Facts : Prop :=
  (((Numerics.«pSz» (0 : ℕ)) = (1 : ℕ)) ∧ (((Numerics.«pIs» (0 : ℕ) (0 : ℕ) (0 : ℕ) (1 : ℝ)) = (1 : ℕ)) ∧ (((Numerics.«pSz» (1 : ℕ)) = (2 : ℕ)) ∧ (((Numerics.«pIs» (1 : ℕ) (0 : ℕ) (0 : ℕ) (1 : ℝ)) = (1 : ℕ)) ∧ (((Numerics.«pIs» (1 : ℕ) (1 : ℕ) (2 : ℕ) (-(1 : ℝ))) = (1 : ℕ)) ∧ … (the rest restates the numerics in Lean)
section

end

-- Module Sys
section
noncomputable def Sy : Particles 12 := (molecule 12 6 []).perturb (trap ![0.023, 0.023, 0.023])
theorem Sy_reg : QM.Regular Sy :=
  (QM.regular_molecule _ _ _).perturb (by unfold trap; fun_prop) 0 (fun x => by unfold trap; positivity)
theorem Sy_pot (x) : Sy.potential x = 0 + ∑ i, 0.023^2/2 * ∑ k, x i k ^ 2 + ∑ i, ∑ j ∈ Finset.Iio i, ‖x i - x j‖⁻¹ := by
  simp only [Sy, Particles.perturb, molecule, coulomb, nuclearRepulsion, trap, List.map_nil, List.sum_nil, sub_zero, one_div, add_zero, zero_add]
  --> ⊢ ∑ x_1, ∑ x_2 < x_1, ‖x x_1 - x x_2‖⁻¹ + ∑ x_1, ∑ x_2, (![23e-3, 23e-3, 23e-3] x_2 * (x x_1).ofLp x_2) ^ 2 / 2 = ∑ x_1, 23e-3 ^ 2 / 2 * ∑ x_2, (x x_1).ofLp x_2 ^ 2 + ∑ i, ∑ j < i, ‖x i - x j‖⁻¹
  rw [add_comm]; congr 1
  --> ⊢ ∑ x_1, ∑ x_2, (![23e-3, 23e-3, 23e-3] x_2 * (x x_1).ofLp x_2) ^ 2 / 2 = ∑ x_1, 23e-3 ^ 2 / 2 * ∑ x_2, (x x_1).ofLp x_2 ^ 2
  refine Finset.sum_congr rfl fun i _ => ?_
  --> i : Fin 12;  x✝ : i ∈ Finset.univ
  --> ⊢ ∑ x_1, (![23e-3, 23e-3, 23e-3] x_1 * (x i).ofLp x_1) ^ 2 / 2 = 23e-3 ^ 2 / 2 * ∑ x_1, (x i).ofLp x_1 ^ 2
  simp [Fin.sum_univ_three]; /-> ⊢ (23e-3 * (x i).ofLp 0) ^ 2 / 2 + (23e-3 * (x i).ofLp 1) ^ 2 / 2 + (23e-3 * (x i).ofLp 2) ^ 2 / 2 = 23e-3 ^ 2 / 2 * ((x i).ofLp 0 ^ 2 + (x i).ofLp 1 ^ 2 + (x i).ofLp 2 ^ 2) -/ ring
theorem Sy_half {n : ℕ} (f : Fin n → Fin n → ℝ) (h : ∀ i j, f i j = f j i) :
    ∑ i, ∑ j, f i j = 2 * ∑ i, ∑ j ∈ Finset.Iio i, f i j + ∑ i, f i i := …  -- left out, as it's much like another proof
end

-- Module Geo
section
noncomputable section
namespace LB
open QM Finset
abbrev V3 := Fin 3 → ℝ
abbrev V4 := ℝ × V3
def d3 (a b : V3) : ℝ := ∑ k, a k * b k
def d4 (a b : V4) : ℝ := a.1*b.1 + d3 a.2 b.2
lemma d4c (a b) : d4 a b = d4 b a := by simp [d4, d3, mul_comm]
lemma d3n (y) : 0 ≤ d3 y y := sum_nonneg fun _ _ => mul_self_nonneg _
def P (y : V3) : ℝ := 2*(1+d3 y y)⁻¹
lemma Pp (y) : 0 < P y := by have := d3n y; unfold P; /-> this : 0 ≤ d3 y y  ⊢ 0 < 2 * (1 + d3 y y)⁻¹ -/ positivity
lemma Pe (y) : P y * (1+d3 y y) = 2 := by have := d3n y; unfold P; /-> this : 0 ≤ d3 y y  ⊢ 2 * (1 + d3 y y)⁻¹ * (1 + d3 y y) = 2 -/ field_simp
def st (y : V3) : V4 := (P y-1, fun k => P y*y k)
def e4 : V4 := (1,0)
@[simp] lemma de (a) : d4 a e4 = a.1 := by simp [d4, e4, d3]
@[simp] lemma ed (a) : d4 e4 a = a.1 := by simp [d4c e4]
@[simp] lemma e1 : e4.1 = 1 := rfl
@[simp] lemma st1 (y) : d4 (st y) (st y) = 1 := by
  have := Pe y; simp only [d4, st, d3, Fin.sum_univ_three] at *; /-> this : P y * (1 + (y 0 * y 0 + y 1 * y 1 + y 2 * y 2)) = 2  ⊢ (P y - 1) * (P y - 1) + (P y * y 0 * (P y * y 0) + P y * y 1 * (P y * y 1) + P y * y 2 * (P y * y 2)) = 1 -/ linear_combination P y*this
lemma ds (y c) : d4 (st y) c = P y*(c.1+d3 y c.2)-c.1 := by
  simp only [d4, st, d3, Fin.sum_univ_three]; /-> ⊢ (P y - 1) * c.1 + (P y * y 0 * c.2 0 + P y * y 1 * c.2 1 + P y * y 2 * c.2 2) = P y * (c.1 + (y 0 * c.2 0 + y 1 * c.2 1 + y 2 * c.2 2)) - c.1 -/ ring
def tv (y : V3) (c : V4) : V3 := fun k => c.2 k - y k*(d4 (st y) c+c.1)
lemma tt (y a b) : d3 (tv y a) (tv y b) = d4 a b - d4 (st y) a*d4 (st y) b := by
  have := Pe y
  --> this : P y * (1 + d3 y y) = 2
  linear_combination (norm := skip) P y*(a.1+d3 y a.2)*(b.1+d3 y b.2)*this
  --> ⊢ d3 (tv y a) (tv y b) + P y * (a.1 + d3 y a.2) * (b.1 + d3 y b.2) * 2 - (d4 a b - d4 (st y) a * d4 (st y) b + P y * (a.1 + d3 y a.2) * (b.1 + d3 y b.2) * (P y * (1 + d3 y y))) = 0
  simp only [d3, tv, ds]; simp only [d4, d3, Fin.sum_univ_three]; ring
lemma dis (y w) : 2-2*d4 (st y) (st w) = P y*P w*d3 (y-w) (y-w) := by
  have a := Pe y; have b := Pe w
  --> a : P y * (1 + d3 y y) = 2;  b : P w * (1 + d3 w w) = 2
  simp only [d4, st, d3, Fin.sum_univ_three, Pi.sub_apply] at *; /-> a : P y * (1 + (y 0 * y 0 + y 1 * y 1 + y 2 * y 2)) = 2;  b : P w * (1 + (w 0 * w 0 + w 1 * w 1 + w 2 * w 2)) = 2  ⊢ 2 - 2 * ((P y - 1) * (P w - 1) + (P y * y 0 * (P w * w 0) + P y * y 1 * (P w * w 1) + P y * y 2 * (P w * w 2))) = P y * P w * ((y 0 - w 0) * (y 0 - w 0) + (y 1 - w 1) * (y 1 - w 1) + (y 2 - w 2) * (y 2 - w 2)) -/ linear_combination -P w*a-P y*b
def ln (y : V3) (k : Fin 3) (h t : ℝ) : V3 := fun j => y j + t*(if j=k then h else 0)
@[simp] lemma ln0 (y k h) : ln y k h 0 = y := by ext; /-> ⊢ ln y k h 0 x✝ = y x✝ -/ simp [ln]
lemma dln (y k h j) : HasDerivAt (fun t => ln y k h t j) (if j=k then h else 0) 0 := (hasDerivAt_mul_const _).const_add _
lemma dph (y k h c) : HasDerivAt (fun t => d4 (st (ln y k h t)) c) (h*P y*tv y c k) 0 := by
  have a : HasDerivAt (fun t => d3 (ln y k h t) (ln y k h t)) (2*h*y k) 0 :=
    (HasDerivAt.fun_sum fun j _ => (dln y k h j).fun_mul (dln y k h j)).congr_deriv (by simp [sum_add_distrib]; /-> ⊢ h * y k + y k * h = 2 * h * y k -/ ring)
  have b : HasDerivAt (fun t => d3 (ln y k h t) c.2) (h*c.2 k) 0 :=
    (HasDerivAt.fun_sum fun j _ => (dln y k h j).mul_const (c.2 j)).congr_deriv (by simp)
  have := d3n y
  --> this : 0 ≤ d3 y y
  simp only [tv, ds, P]
  --> ⊢ HasDerivAt (fun t => 2 * (1 + d3 (ln y k h t) (ln y k h t))⁻¹ * (c.1 + d3 (ln y k h t) c.2) - c.1) (h * (2 * (1 + d3 y y)⁻¹) * (c.2 k - y k * (2 * (1 + d3 y y)⁻¹ * (c.1 + d3 y c.2) - c.1 + c.1))) 0
  refine (((((a.const_add 1).fun_inv (by rw [ln0]; positivity)).const_mul 2).fun_mul (b.const_add c.1)).sub_const c.1).congr_deriv ?_
  --> ⊢ 2 * (-(2 * h * y k) / (1 + d3 (ln y k h 0) (ln y k h 0)) ^ 2) * (c.1 + d3 (ln y k h 0) c.2) + 2 * (1 + d3 (ln y k h 0) (ln y k h 0))⁻¹ * (h * c.2 k) = h * (2 * (1 + d3 y y)⁻¹) * …
  simp only [ln0]; field_simp; /-> ⊢ h * (-(2 * y k * (c.1 + d3 y c.2)) + (1 + d3 y y) * c.2 k) = h * ((1 + d3 y y) * c.2 k - y k * (2 * (c.1 + d3 y c.2) - (1 + d3 y y) * c.1 + (1 + d3 y y) * c.1)) -/ ring
def cv (m : ℕ) (w : V4) : V4 := if m=0 then e4 else w
def fm (m a b c : ℕ) (y : V3) (w : V4) (k : Fin 3) : ℝ := d4 (st y) e4^a * w.1^b * d4 (st y) w^c * tv y (cv m w) k
def dm (m a b c : ℕ) (f : ℕ → ℕ → ℕ → ℝ) : ℝ :=
  if m=0 then a*(f (a-1) b c+f a b c)+c*(f a (b+1) (c-1)+f (a+1) (b+1) (c-1))-((a:ℝ)+c+3)*(f (a+1) b c+f (a+2) b c)-2*f a b c+2*f (a+2) b c
  else a*(f (a-1) (b+1) c+f a (b+1) c)+c*(f a b (c-1)+f (a+1) b (c-1))-((a:ℝ)+c+3)*(f a b (c+1)+f (a+1) b (c+1))-2*f a (b+1) c+2*f (a+1) b (c+1)
def m3 (u w : V4) (a b c : ℕ) : ℝ := u.1^a*w.1^b*d4 u w^c
lemma dfm (m a b c y w h) (hw : d4 w w = 1) : ∃ D : V3, (∀ k, HasDerivAt (fun t => fm m a b c (ln y k h t) w k) (D k) 0) ∧ ∑ k, D k = h*dm m a b c (m3 (st y) w) := by
  refine ⟨_, fun k => ((((dph y k h e4).fun_pow a).mul_const _).fun_mul ((dph y k h w).fun_pow c)).fun_mul (((dln y k h k).fun_mul ((dph y k h (cv m w)).add_const _)).const_sub _), ?_⟩
  simp only [ln0, if_true]
  --> ⊢ ∑ x, ((↑a * d4 (st y) e4 ^ (a - 1) * (h * P y * tv y e4 x) * w.1 ^ b * d4 (st y) w ^ c + d4 (st y) e4 ^ a * w.1 ^ b * (↑c * d4 (st y) w ^ (c - 1) * (h * P y * tv y w x))) * tv y (cv m w) x + d4 (st y) e4 ^ a * w.1 ^ b * d4 (st y) w ^ c * -(h * (d4 (st y) (cv m w) + (cv m w).1) + y x * (h * P y * tv y (cv m w) x))) = h * dm m a b c (m3 (st y) w)
  have hP : P y = 1+(st y).1 := by simp [st]
  trans h*w.1^b*(P y*(a*(st y).1^(a-1)*d4 (st y) w^c*d3 (tv y e4) (tv y (cv m w)) + c*(st y).1^a*d4 (st y) w^(c-1)*d3 (tv y w) (tv y (cv m w))) + (st y).1^a*d4 (st y) w^c*(d3 (tv y e4) (tv y (cv m w))-3*(d4 (st y) (cv m w)+(cv m w).1)))
  --> ⊢ … = h * w.1 ^ b * (P y * (↑a * (st y).1 ^ (a - 1) * d4 (st y) w ^ c * d3 (tv y e4) (tv y (cv m w)) + ↑c * (st y).1 ^ a * d4 (st y) w ^ (c - 1) * d3 (tv y w) (tv y (cv m w))) + (st y).1 ^ a * d4 (st y) w ^ c * (d3 (tv y e4) (tv y (cv m w)) - 3 * (d4 (st y) (cv m w) + (cv m w).1)))
  · simp only [d3, tv, de, e1, Fin.sum_univ_three, hP, show e4.2=0 from rfl, Pi.zero_apply]; ring
  --> ⊢ h * w.1 ^ b * (P y * (↑a * (st y).1 ^ (a - 1) * d4 (st y) w ^ c * d3 (tv y e4) (tv y (cv m w)) + ↑c * (st y).1 ^ a * d4 (st y) w ^ (c - 1) * d3 (tv y w) (tv y (cv m w))) + (st y).1 ^ a * d4 (st y) w ^ c * (d3 (tv y e4) (tv y (cv m w)) - 3 * (d4 (st y) (cv m w) + (cv m w).1))) = h * dm m a b c (m3 (st y) w)
  simp only [tt, hP, dm, cv, m3]
  split_ifs <;> simp only [de, ed, e1, hw] <;> cases a <;> cases c <;> (try simp only [Nat.add_sub_cancel]) <;> push_cast <;> ring
def Y (h : ℝ) (x : Config 12) (i : Fin 12) : V3 := fun k => h*x i k
lemma tP (h i) : Tempered (fun x => P (Y h x i)) ∧ Differentiable ℝ (fun x => P (Y h x i)) := by
  have a := Tempered.inv (f := fun x => 1+d3 (Y h x i) (Y h x i)) (by unfold d3 Y; fun_prop) one_pos (fun x => by simp [d3n])
  --> a : Tempered fun x => (1 + d3 (Y h x i) (Y h x i))⁻¹
  refine ⟨by unfold P; fun_prop, .const_mul (.fun_inv (by unfold d3 Y; fun_prop) fun x => by have := d3n (Y h x i); positivity) _⟩
lemma tfm (m a b c h i j k) : Tempered (fun x => fm m a b c (Y h x i) (st (Y h x j)) k) ∧ Differentiable ℝ (fun x => fm m a b c (Y h x i) (st (Y h x j)) k) := by
  obtain ⟨p, hp⟩ : ∃ p : Fin 12 → Config 12 → ℝ, ∀ i x, P (Y h x i) = p i x := ⟨_, fun _ _ => rfl⟩
  have A (i) : Tempered (p i) := by simpa only [hp] using (tP h i).1
  have B (i) : Differentiable ℝ (p i) := by simpa only [hp] using (tP h i).2
  unfold fm cv
  --> ⊢ (Tempered fun x => d4 (st (Y h x i)) e4 ^ a * (st (Y h x j)).1 ^ b * d4 (st (Y h x i)) (st (Y h x j)) ^ c * tv (Y h x i) (if m = 0 then e4 else st (Y h x j)) k) ∧ Differentiable ℝ fun x => d4 (st (Y h x i)) e4 ^ a * (st (Y h x j)).1 ^ b * d4 (st (Y h x i)) (st (Y h x j)) ^ c * tv (Y h x i) (if m = 0 then e4 else st (Y h x j)) k
  split_ifs <;> simp only [tv, d4, d3, st, hp, Y] <;> constructor <;> fun_prop
lemma pfm (m a b c h i j x) (n : j ≠ i) : ∑ k, pd (unitOf i k) (fun x => fm m a b c (Y h x i) (st (Y h x j)) k) x = h*dm m a b c (m3 (st (Y h x i)) (st (Y h x j))) := by
  obtain ⟨D, A, B⟩ := dfm m a b c (Y h x i) (st (Y h x j)) h (st1 _)
  --> D : V3
  --> A : ∀ (k : Fin 3), HasDerivAt (fun t => fm m a b c (ln (Y h x i) k h t) (st (Y h x j)) k) (D k) 0
  --> B : ∑ k, D k = h * dm m a b c (m3 (st (Y h x i)) (st (Y h x j)))
  rw [← B]; refine sum_congr rfl fun k _ => pd_of_line ((tfm ..).2 _) ?_
  --> k : Fin 3;  x✝ : k ∈ univ
  --> ⊢ HasDerivAt (fun t => fm m a b c (Y h (x + t • unitOf i k) i) (st (Y h (x + t • unitOf i k) j)) k) (D k) 0
  have u (t : ℝ) : Y h (x+t • unitOf i k) i = ln (Y h x i) k h t := by
    ext l; simp [Y, ln, unitOf, unit]; /-> l : Fin 3  ⊢ h * ((x i).ofLp l + if l = k then t else 0) = h * (x i).ofLp l + if l = k then t * h else 0 -/ split_ifs <;> ring
  have v (t : ℝ) : Y h (x+t • unitOf i k) j = Y h x j := by ext l; /-> l : Fin 3  ⊢ Y h (x + t • unitOf i k) j l = Y h x j l -/ simp [Y, unitOf, n]
  simpa only [u, v] using A k
theorem bar {ι : Type} (s : Finset ι) (m a b c : ι → ℕ) (w : ι → ℝ) (h E : ℝ)
    (H : ∀ x : Config 12, (∀ i j, i ≠ j → x i ≠ x j) → E ≤ Sy.potential x + h^2/2 * ∑ i,
      (∑ j ∈ univ.erase i, ∑ q ∈ s, w q*dm (m q) (a q) (b q) (c q) (m3 (st (Y h x i)) (st (Y h x j))) -
      ∑ k, (∑ j ∈ univ.erase i, ∑ q ∈ s, w q*fm (m q) (a q) (b q) (c q) (Y h x i) (st (Y h x j)) k)^2)) : E ≤ Sy.groundEnergy := by
  rw [Sy_reg.le_groundEnergy_iff]; intro ψ hψ _
  --> ψ : (Fin 12 → Space) → ℝ;  hψ : Test ψ;  a✝ : Sy.Allowed ψ
  --> ⊢ E * ∫ (x : Fin 12 → Space), ψ x ^ 2 ≤ Sy.energy ψ
  have W := Sy_reg.weight
  --> W : Weight Sy.potential
  have T := hψ.trial
  --> T : Trial ψ
  have := barta (ι := Fin 12 × Fin 3) (w := fun _ _ => 1) (V := fun x => 2*(E-Sy.potential x)) hψ
    (fun p => (WeakDeriv.sum (univ.erase p.1) fun j _ => WeakDeriv.sum s fun q _ => ((tfm (m q) (a q) (b q) (c q) h p.1 j p.2).1.weakDeriv (unitOf p.1 p.2)).const_mul (w q)).const_mul h) (fun _ => by fun_prop) (by fun_prop) ?_
  --> this : ∫ (x : Fin 12 → Space), 2 * (E - Sy.potential x) * ψ x ^ 2 ≤ ∫ (x : Fin 12 → Space), ∑ k, 1 * pd (unitOf k.1 k.2) ψ x ^ 2
  · rw [energy_eq W T]
    --> ⊢ E * ∫ (x : Fin 12 → Space), ψ x ^ 2 ≤ ∑ i, (∫ (x : Config 12), gradSqOf i ψ x) / (2 * Sy.mass i) + ∫ (x : Fin 12 → Space), Sy.potential x * ψ x ^ 2
    simp only [one_mul, Fintype.sum_prod_type, mul_assoc, sub_mul, integral_const_mul] at this
    --> this : 2 * ∫ (a : Fin 12 → Space), E * ψ a ^ 2 - Sy.potential a * ψ a ^ 2 ≤ ∫ (x : Fin 12 → Space), ∑ x_1, ∑ x_2, pd (unitOf x_1 x_2) ψ x ^ 2
    rw [integral_sub (by fun_prop) (by fun_prop), integral_const_mul, integral_finsetSum _ (fun _ _ => by fun_prop)] at this
    --> this : 2 * ((E * ∫ (a : Fin 12 → Space), ψ a ^ 2) - ∫ (a : Fin 12 → Space), Sy.potential a * ψ a ^ 2) ≤ ∑ i, ∫ (a : Fin 12 → Space), ∑ x, pd (unitOf i x) ψ a ^ 2
    simp only [show ∀ i, Sy.mass i = 1 from fun _ => rfl, gradSqOf, ← sum_div]; /-> ⊢ E * ∫ (x : Fin 12 → Space), ψ x ^ 2 ≤ (∑ i, ∫ (x : Config 12), ∑ k, pd (unitOf i k) ψ x ^ 2) / (2 * 1) + … -/ linarith
  filter_upwards [ae_distinct] with x hx
  --> x : Fin 12 → Space;  hx : ∀ (i j : Fin 12), i ≠ j → x i ≠ x j  ⊢ (long)
  refine ⟨by simp, ?_⟩
  --> ⊢ 2 * (E - Sy.potential x) ≤ ∑ k, (h * ∑ a_1 ∈ univ.erase k.1, ∑ a_2 ∈ s, w a_2 * pd (unitOf k.1 k.2) (fun x => fm (m a_2) (a a_2) (b a_2) (c a_2) (Y h x k.1) (st (Y h x a_1)) k.2) x - (h * ∑ a_1 ∈ univ.erase k.1, ∑ a_2 ∈ s, w a_2 * fm (m a_2) (a a_2) (b a_2) (c a_2) (Y h x k.1) (st (Y h x a_1)) k.2) ^ 2 / 1)
  have l {A B V : ℝ} (a : E ≤ V+h^2/2*A) (b : B = h^2*A) : 2*(E-V) ≤ B := by linarith
  refine l (H x hx) ?_
  --> ⊢ … = h ^ 2 * ∑ i, (∑ j ∈ univ.erase i, ∑ q ∈ s, w q * dm (m q) (a q) (b q) (c q) (m3 (st (Y h x i)) (st (Y h x j))) - ∑ k, (∑ j ∈ univ.erase i, ∑ q ∈ s, w q * fm (m q) (a q) (b q) (c q) (Y h x i) (st (Y h x j)) k) ^ 2)
  rw [Fintype.sum_prod_type, mul_sum]; refine sum_congr rfl fun i _ => ?_
  --> i : Fin 12;  x✝ : i ∈ univ
  --> ⊢ ∑ y, (h * ∑ a_1 ∈ univ.erase (i, y).1, ∑ a_2 ∈ s, w a_2 * pd (unitOf (i, y).1 (i, y).2) (fun x => fm (m a_2) (a a_2) (b a_2) (c a_2) (Y h x (i, y).1) (st (Y h x a_1)) (i, y).2) x - (h * ∑ a_1 ∈ univ.erase (i, y).1, ∑ a_2 ∈ s, w a_2 * fm (m a_2) (a a_2) (b a_2) (c a_2) (Y h x (i, y).1) (st (Y h x a_1)) (i, y).2) ^ 2 / 1) = h ^ 2 * …
  simp only [div_one, mul_pow, sum_sub_distrib, ← mul_sum, mul_sub]
  --> ⊢ h * ∑ i_1, ∑ x_1 ∈ univ.erase i, ∑ x_2 ∈ s, w x_2 * pd (unitOf i i_1) (fun x => fm (m x_2) (a x_2) (b x_2) (c x_2) (Y h x i) (st (Y h x x_1)) i_1) x - h ^ 2 * ∑ i_1, (∑ x_1 ∈ univ.erase i, ∑ x_2 ∈ s, w x_2 * fm (m x_2) (a x_2) (b x_2) (c x_2) (Y h x i) (st (Y h x x_1)) i_1) ^ 2 = h ^ 2 * … - h ^ 2 * …
  rw [sub_left_inj, sum_comm, mul_sum, mul_sum]; refine sum_congr rfl fun j hj => ?_
  --> j : Fin 12;  hj : j ∈ univ.erase i
  --> ⊢ h * ∑ x_1, ∑ x_2 ∈ s, w x_2 * pd (unitOf i x_1) (fun x => fm (m x_2) (a x_2) (b x_2) (c x_2) (Y h x i) (st (Y h x j)) x_1) x = h ^ 2 * …
  rw [sum_comm, mul_sum, mul_sum]; refine sum_congr rfl fun q _ => ?_
  --> q : ι;  x✝ : q ∈ s
  --> ⊢ h * ∑ x_1, w q * pd (unitOf i x_1) (fun x => fm (m q) (a q) (b q) (c q) (Y h x i) (st (Y h x j)) x_1) x = h ^ 2 * (w q * …)
  rw [← mul_sum, pfm _ _ _ _ _ _ _ _ (ne_of_mem_erase hj)]; /-> ⊢ h * (w q * (h * …)) = h ^ 2 * (w q * dm (m q) (a q) (b q) (c q) (m3 (st (Y h x i)) (st (Y h x j)))) -/ ring
def leg (x y : ℝ) : ℕ → ℝ
  | 0 => 1
  | 1 => x
  | n+2 => (2*n+3)*x*leg x y (n+1)-(n+1)^2*y*leg x y n
end LB
end
end

-- Module Ke
section
noncomputable section
namespace LB
open Finset
def PK {T : Type} (K : T → T → ℝ) : Prop := ∃ (ι : Type) (_ : Fintype ι) (f : ι → T → ℝ), ∀ x y, K x y = ∑ i, f i x*f i y
variable {T U ι : Type} {K J : T → T → ℝ}
lemma PK.eq (h : PK K) (e : ∀ x y, J x y = K x y) : PK J := by simpa only [PK, e] using h
lemma PK.sq (f : T → ℝ) : PK fun x y => f x*f y := ⟨Unit, inferInstance, fun _ => f, by simp⟩
lemma PK.add (h : PK K) (k : PK J) : PK fun x y => K x y+J x y := by
  obtain ⟨a, _, f, h⟩ := h; obtain ⟨b, _, g, k⟩ := k
  exact ⟨a ⊕ b, inferInstance, Sum.elim f g, by simp [h, k]⟩
lemma PK.mul (h : PK K) (k : PK J) : PK fun x y => K x y*J x y := by
  obtain ⟨a, _, f, h⟩ := h; obtain ⟨b, _, g, k⟩ := k
  refine ⟨a × b, inferInstance, fun p x => f p.1 x*g p.2 x, fun x y => ?_⟩
  simp only [h, k, sum_mul_sum, Fintype.sum_prod_type]
  exact sum_congr rfl fun _ _ => sum_congr rfl fun _ _ => by ring
lemma PK.w (w : ℝ) (h : 0 ≤ w) (f : T → ℝ) : PK fun x y => w*(f x*f y) :=
  ((PK.sq fun _ => √w).mul (.sq f)).eq (by simp [Real.mul_self_sqrt h])
lemma PK.lin (h : PK K) (s : U → Finset ι) (c : U → ι → ℝ) (g : U → ι → T) :
    PK fun x y => ∑ a ∈ s x, ∑ b ∈ s y, c x a*c y b*K (g x a) (g y b) := by
  obtain ⟨k, _, f, h⟩ := h
  --> k : Type;  w✝ : Fintype k;  f : k → T → ℝ;  h : ∀ (x y : T), K x y = ∑ i, f i x * f i y
  refine ⟨k, inferInstance, fun i x => ∑ a ∈ s x, c x a*f i (g x a), fun x y => ?_⟩
  --> x y : U
  --> ⊢ (fun x y => …) x y = ∑ i, (fun i x => ∑ a ∈ s x, c x a * f i (g x a)) i x * (fun i x => ∑ a ∈ s x, c x a * f i (g x a)) i y
  simp only [h, sum_mul_sum]; simp only [mul_sum]; symm
  --> ⊢ ∑ x_1, ∑ i ∈ s x, ∑ j ∈ s y, c x i * f x_1 (g x i) * (c y j * f x_1 (g y j)) = ∑ x_1 ∈ s x, ∑ x_2 ∈ s y, ∑ i, c x x_1 * c y x_2 * (f i (g x x_1) * f i (g y x_2))
  iterate 2 (rw [sum_comm]; refine sum_congr rfl fun _ _ => ?_)
  --> x✝³ : ι;  x✝² : x✝³ ∈ s x;  x✝¹ : ι;  x✝ : x✝¹ ∈ s y
  --> ⊢ ∑ x_1, c x x✝³ * f x_1 (g x x✝³) * (c y x✝¹ * f x_1 (g y x✝¹)) = ∑ i, c x x✝³ * c y x✝¹ * (f i (g x x✝³) * f i (g y x✝¹))
  exact sum_congr rfl fun _ _ => by ring
lemma PK.nn (h : PK K) (x) : 0 ≤ K x x := by
  obtain ⟨k, _, f, h⟩ := h; rw [h]; exact sum_nonneg fun _ _ => mul_self_nonneg _
lemma PK.sn (h : PK K) (s : Finset ι) (g : ι → T) : 0 ≤ ∑ a ∈ s, ∑ b ∈ s, K (g a) (g b) := by
  simpa using (h.lin (fun _ => s) (fun _ _ => 1) fun _ => g).nn ()
lemma pk0 : PK fun x y => leg (d3 x y) (d3 x x*d3 y y) 0 :=
  (PK.w (1) (by norm_num) fun v : V3 => 1).eq fun x y => by simp only [leg, d3, Fin.sum_univ_three]; push_cast; /-> ⊢ 1 = 1 * (1 * 1) -/ ring
lemma pk1 : PK fun x y => leg (d3 x y) (d3 x x*d3 y y) 1 :=
  (PK.add (PK.add (PK.w (1) (by norm_num) fun v : V3 => v 2) (PK.w (1) (by norm_num) fun v : V3 => v 0)) (PK.w (1) (by norm_num) fun v : V3 => v 1)).eq fun x y => by simp only [leg, d3, Fin.sum_univ_three]; push_cast; /-> ⊢ x 0 * y 0 + x 1 * y 1 + x 2 * y 2 = 1 * (x 2 * y 2) + 1 * (x 0 * y 0) + 1 * (x 1 * y 1) -/ ring
lemma pk2 : PK fun x y => leg (d3 x y) (d3 x x*d3 y y) 2 :=
  (PK.add (PK.add (PK.add (PK.add (PK.w (2) (by norm_num) fun v : V3 => -v 0^2/2 - v 1^2/2 + v 2^2) (PK.w (2/3) (by norm_num) fun v : V3 => 3*v 0*v 2)) (PK.w (2/3) (by norm_num) fun v : V3 => 3*v 1*v 2)) (PK.w (1/6) (by norm_num) fun v : V3 => 3*v 0^2 - 3*v 1^2)) (PK.w (1/6) (by norm_num) fun v : V3 => 6*v 0*v 1)).eq fun x y => by simp only [leg, d3, Fin.sum_univ_three]; push_cast; ring
lemma pk3 : PK fun x y => leg (d3 x y) (d3 x x*d3 y y) 3 :=
  (PK.add (PK.add (PK.add (PK.add (PK.add (PK.add (PK.w (6) (by norm_num) fun v : V3 => -3*v 0^2*v 2/2 - 3*v 1^2*v 2/2 + v 2^3) (PK.w (1) (by norm_num) fun v : V3 => -3*v 0^3/2 - 3*v 0*v 1^2/2 + 6*v 0*v 2^2)) (PK.w (1) (by norm_num) fun v : V3 => -3*v 0^2*v 1/2 - 3*v 1^3/2 + 6*v 1*v 2^2)) (PK.w (1/10) (by norm_num) fun v : V3 => 15*v 0^2*v 2 - 15*v 1^2*v 2)) (PK.w (1/10) (by norm_num) fun v : V3 => 30*v 0*v 1*v 2)) (PK.w (1/60) (by norm_num) fun v : V3 => 15*v 0^3 - 45*v 0*v 1^2)) (PK.w (1/60) (by norm_num) fun v : V3 => 45*v 0^2*v 1 - 15*v 1^3)).eq fun x y => by simp only [leg, d3, Fin.sum_univ_three]; push_cast; ring
lemma pk4 : PK fun x y => leg (d3 x y) (d3 x x*d3 y y) 4 :=
  (PK.add (PK.add (PK.add (PK.add (PK.add (PK.add (PK.add (PK.add (PK.w (24) (by norm_num) fun v : V3 => 3*v 0^4/8 + 3*v 0^2*v 1^2/4 - 3*v 0^2*v 2^2 + 3*v 1^4/8 - 3*v 1^2*v 2^2 + v 2^4) (PK.w (12/5) (by norm_num) fun v : V3 => -15*v 0^3*v 2/2 - 15*v 0*v 1^2*v 2/2 + 10*v 0*v 2^3)) (PK.w (12/5) (by norm_num) fun v : V3 => -15*v 0^2*v 1*v 2/2 - 15*v 1^3*v 2/2 + 10*v 1*v 2^3)) (PK.w (2/15) (by norm_num) fun v : V3 => -15*v 0^4/2 + 45*v 0^2*v 2^2 + 15*v 1^4/2 - 45*v 1^2*v 2^2)) (PK.w (2/15) (by norm_num) fun v : V3 => -15*v 0^3*v 1 - 15*v 0*v 1^3 + 90*v 0*v 1*v 2^2)) (PK.w (1/105) (by norm_num) fun v : V3 => 105*v 0^3*v 2 - 315*v 0*v 1^2*v 2)) (PK.w (1/105) (by norm_num) fun v : V3 => 315*v 0^2*v 1*v 2 - 105*v 1^3*v 2)) (PK.w (1/840) (by norm_num) fun v : V3 => 105*v 0^4 - 630*v 0^2*v 1^2 + 105*v 1^4)) (PK.w (1/840) (by norm_num) fun v : V3 => 420*v 0^3*v 1 - 420*v 0*v 1^3)).eq fun x y => by simp only [leg, d3, Fin.sum_univ_three]; push_cast; ring
lemma pk5 : PK fun x y => leg (d3 x y) (d3 x x*d3 y y) 5 :=
  (PK.add (PK.add (PK.add (PK.add (PK.add (PK.add (PK.add (PK.add (PK.add (PK.add (PK.w (120) (by norm_num) fun v : V3 => 15*v 0^4*v 2/8 + 15*v 0^2*v 1^2*v 2/4 - 5*v 0^2*v 2^3 + 15*v 1^4*v 2/8 - 5*v 1^2*v 2^3 + v 2^5) (PK.w (8) (by norm_num) fun v : V3 => 15*v 0^5/8 + 15*v 0^3*v 1^2/4 - 45*v 0^3*v 2^2/2 + 15*v 0*v 1^4/8 - 45*v 0*v 1^2*v 2^2/2 + 15*v 0*v 2^4)) (PK.w (8) (by norm_num) fun v : V3 => 15*v 0^4*v 1/8 + 15*v 0^2*v 1^3/4 - 45*v 0^2*v 1*v 2^2/2 + 15*v 1^5/8 - 45*v 1^3*v 2^2/2 + 15*v 1*v 2^4)) (PK.w (2/7) (by norm_num) fun v : V3 => -105*v 0^4*v 2/2 + 105*v 0^2*v 2^3 + 105*v 1^4*v 2/2 - 105*v 1^2*v 2^3)) (PK.w (2/7) (by norm_num) fun v : V3 => -105*v 0^3*v 1*v 2 - 105*v 0*v 1^3*v 2 + 210*v 0*v 1*v 2^3)) (PK.w (1/84) (by norm_num) fun v : V3 => -105*v 0^5/2 + 105*v 0^3*v 1^2 + 420*v 0^3*v 2^2 + 315*v 0*v 1^4/2 - 1260*v 0*v 1^2*v 2^2)) (PK.w (1/84) (by norm_num) fun v : V3 => -315*v 0^4*v 1/2 - 105*v 0^2*v 1^3 + 1260*v 0^2*v 1*v 2^2 + 105*v 1^5/2 - 420*v 1^3*v 2^2)) (PK.w (1/1512) (by norm_num) fun v : V3 => 945*v 0^4*v 2 - 5670*v 0^2*v 1^2*v 2 + 945*v 1^4*v 2)) (PK.w (1/1512) (by norm_num) fun v : V3 => 3780*v 0^3*v 1*v 2 - 3780*v 0*v 1^3*v 2)) (PK.w (1/15120) (by norm_num) fun v : V3 => 945*v 0^5 - 9450*v 0^3*v 1^2 + 4725*v 0*v 1^4)) (PK.w (1/15120) (by norm_num) fun v : V3 => 4725*v 0^4*v 1 - 9450*v 0^2*v 1^3 + 945*v 1^5)).eq fun x y => by simp only [leg, d3, Fin.sum_univ_three]; push_cast; ring
lemma pk6 : PK fun x y => leg (d3 x y) (d3 x x*d3 y y) 6 :=
  (PK.add (PK.add (PK.add (PK.add (PK.add (PK.add (PK.add (PK.add (PK.add (PK.add (PK.add (PK.add (PK.w (720) (by norm_num) fun v : V3 => -5*v 0^6/16 - 15*v 0^4*v 1^2/16 + 45*v 0^4*v 2^2/8 - 15*v 0^2*v 1^4/16 + 45*v 0^2*v 1^2*v 2^2/4 - 15*v 0^2*v 2^4/2 - 5*v 1^6/16 + 45*v 1^4*v 2^2/8 - 15*v 1^2*v 2^4/2 + v 2^6) (PK.w (240/7) (by norm_num) fun v : V3 => 105*v 0^5*v 2/8 + 105*v 0^3*v 1^2*v 2/4 - 105*v 0^3*v 2^3/2 + 105*v 0*v 1^4*v 2/8 - 105*v 0*v 1^2*v 2^3/2 + 21*v 0*v 2^5)) (PK.w (240/7) (by norm_num) fun v : V3 => 105*v 0^4*v 1*v 2/8 + 105*v 0^2*v 1^3*v 2/4 - 105*v 0^2*v 1*v 2^3/2 + 105*v 1^5*v 2/8 - 105*v 1^3*v 2^3/2 + 21*v 1*v 2^5)) (PK.w (6/7) (by norm_num) fun v : V3 => 105*v 0^6/8 + 105*v 0^4*v 1^2/8 - 210*v 0^4*v 2^2 - 105*v 0^2*v 1^4/8 + 210*v 0^2*v 2^4 - 105*v 1^6/8 + 210*v 1^4*v 2^2 - 210*v 1^2*v 2^4)) (PK.w (6/7) (by norm_num) fun v : V3 => 105*v 0^5*v 1/4 + 105*v 0^3*v 1^3/2 - 420*v 0^3*v 1*v 2^2 + 105*v 0*v 1^5/4 - 420*v 0*v 1^3*v 2^2 + 420*v 0*v 1*v 2^4)) (PK.w (1/42) (by norm_num) fun v : V3 => -945*v 0^5*v 2/2 + 945*v 0^3*v 1^2*v 2 + 1260*v 0^3*v 2^3 + 2835*v 0*v 1^4*v 2/2 - 3780*v 0*v 1^2*v 2^3)) (PK.w (1/42) (by norm_num) fun v : V3 => -2835*v 0^4*v 1*v 2/2 - 945*v 0^2*v 1^3*v 2 + 3780*v 0^2*v 1*v 2^3 + 945*v 1^5*v 2/2 - 1260*v 1^3*v 2^3)) (PK.w (1/1260) (by norm_num) fun v : V3 => -945*v 0^6/2 + 4725*v 0^4*v 1^2/2 + 4725*v 0^4*v 2^2 + 4725*v 0^2*v 1^4/2 - 28350*v 0^2*v 1^2*v 2^2 - 945*v 1^6/2 + 4725*v 1^4*v 2^2)) (PK.w (1/1260) (by norm_num) fun v : V3 => -1890*v 0^5*v 1 + 18900*v 0^3*v 1*v 2^2 + 1890*v 0*v 1^5 - 18900*v 0*v 1^3*v 2^2)) (PK.w (1/27720) (by norm_num) fun v : V3 => 10395*v 0^5*v 2 - 103950*v 0^3*v 1^2*v 2 + 51975*v 0*v 1^4*v 2)) (PK.w (1/27720) (by norm_num) fun v : V3 => 51975*v 0^4*v 1*v 2 - 103950*v 0^2*v 1^3*v 2 + 10395*v 1^5*v 2)) (PK.w (1/332640) (by norm_num) fun v : V3 => 10395*v 0^6 - 155925*v 0^4*v 1^2 + 155925*v 0^2*v 1^4 - 10395*v 1^6)) (PK.w (1/332640) (by norm_num) fun v : V3 => 62370*v 0^5*v 1 - 207900*v 0^3*v 1^3 + 62370*v 0*v 1^5)).eq fun x y => by simp only [leg, d3, Fin.sum_univ_three]; push_cast; ring
lemma pkl {L} (h : L<7) : PK fun x y => leg (d3 x y) (d3 x x*d3 y y) L := by
  interval_cases L
  --> h : 0 < 7  ⊢ PK fun x y => leg (d3 x y) (d3 x x * d3 y y) 0
  exacts [pk0,pk1,pk2,pk3,pk4,pk5,pk6]
end LB
end
end

-- Module Lo1
section
noncomputable section
namespace LB
open Finset Numerics
def zf (u v w : V3) : ℕ → ℝ
  | 0 => (st u).1 | 1 => (st v).1 | 2 => (st w).1
  | 3 => d4 (st v) (st w) | 4 => d4 (st u) (st w) | _ => d4 (st u) (st v)
def ch (s : ℕ) (v w : V3) := if s=0 then v else w
def nv (u v : V3) (i : ℕ) : V3 := fun k => tv u e4 k+lNode i*tv u (st v) k
def lg (L : ℕ) (x y : V3) := leg (d3 x y) (d3 x x*d3 y y) L
def MM (L : ℕ) (u v w : V3) (a b : ℕ) := ∑ i ∈ range (L+1), ∑ j ∈ range (L+1), lW L a i*lW L b j*lg L (nv u v i) (nv u w j)
def bm (L a : ℕ) (u v : V3) (i : ℕ) := m3 (st u) (st v) (lEx L a i 0) (lEx L a i 1) (lEx L a i 5)
def QQ (L : ℕ) (u v w : V3) (a b : ℕ) (X : ℕ → ℕ → ℝ) := ∑ i ∈ range (pSz (lB 0 L a)), ∑ j ∈ range (pSz (lB 0 L b)), bm L a u v i*bm L b u w j*X i j
def KK (u v w : V3) := ∑ L ∈ range lN, ∑ a ∈ range (L+1), ∑ b ∈ range (L+1), MM L u v w a b*QQ L u v w a b (lXk L a b)
def Dv (u v : V3) := ∑ m ∈ range 2, ∑ k ∈ range (pSz (lB 0 1 m)), lF m k*dm m (lEx 1 m k 0) (lEx 1 m k 1) (lEx 1 m k 5) (m3 (st u) (st v))
def Fv (u v : V3) : V3 := fun c => ∑ m ∈ range 2, ∑ k ∈ range (pSz (lB 0 1 m)), lF m k*fm m (lEx 1 m k 0) (lEx 1 m k 1) (lEx 1 m k 5) u (st v) c
lemma two (u v w s) {a b c} (ha : a<32) (hb : b<32) (hc : c<32) : mo (zf u v w) (lTwo s a b c) = m3 (st u) (st (ch s v w)) a b c := by
  have e : pEx (lTwo s a b c) 0 = a ∧ pEx (lTwo s a b c) 1 = (if s=0 then b else 0) ∧ pEx (lTwo s a b c) 2 = (if s=0 then 0 else b) ∧ pEx (lTwo s a b c) 3 = 0 ∧ pEx (lTwo s a b c) 4 = (if s=0 then 0 else c) ∧ pEx (lTwo s a b c) 5 = (if s=0 then c else 0) := by
    by_cases h : s=0 <;> simp only [pEx, lTwo, lT, lU, h, if_true, if_false, Nat.reduceEqDiff, one_ne_zero] <;> omega
  obtain ⟨a,b,c,d,e,f⟩ := e
  --> ha : a✝ < 32;  hb : b✝ < 32;  hc : c✝ < 32;  a : pEx (lTwo s a✝ b✝ c✝) 0 = a✝
  --> b : pEx (lTwo s a✝ b✝ c✝) 1 = if s = 0 then b✝ else 0
  --> c : pEx (lTwo s a✝ b✝ c✝) 2 = if s = 0 then 0 else b✝;  d : pEx (lTwo s a✝ b✝ c✝) 3 = 0
  --> e : pEx (lTwo s a✝ b✝ c✝) 4 = if s = 0 then 0 else c✝
  --> f : pEx (lTwo s a✝ b✝ c✝) 5 = if s = 0 then c✝ else 0
  --> ⊢ mo (zf u v w) (lTwo s a✝ b✝ c✝) = m3 (st u) (st (ch s v w)) a✝ b✝ c✝
  rw [mo_e, a,b,c,d,e,f, ch]; /-> ⊢ ((((zf u v w 0 ^ a✝ * zf u v w 1 ^ if s = 0 then b✝ else 0) * zf u v w 2 ^ if s = 0 then 0 else b✝) * zf u v w 3 ^ 0 * zf u v w 4 ^ if s = 0 then 0 else c✝) * zf u v w 5 ^ if s = 0 then c✝ else 0) = m3 (st u) (st (if s = 0 then v else w)) a✝ b✝ c✝ -/ split_ifs <;> simp [zf, m3]
lemma b1 (u c) (h : d4 c c = 1) : d4 (st u) c^2 ≤ 1 := by have := d3n (tv u c); rw [tt] at this; /-> this : 0 ≤ d4 c c - d4 (st u) c * d4 (st u) c -/ linarith
lemma b2 (u) : (st u).1^2 ≤ 1 := by simpa using b1 u e4 (by simp)
lemma zb (u v w k) : |zf u v w k| ≤ 1 := by
  rw [← sq_le_one_iff_abs_le_one]; unfold zf; /-> ⊢ (match k with | 0 => (st u).1 | 1 => (st v).1 | 2 => (st w).1 | 3 => d4 (st v) (st w) | 4 => d4 (st u) (st w) | x => d4 (st u) (st v)) ^ 2 ≤ 1 -/ split <;> first | exact b2 _ | exact b1 _ _ (st1 _)
variable (H : Lo.Facts) (u v w : V3)
include H
lemma v0 (z) : va z 0 = 1 := by
  have h := H.1; simp only [pis] at h
  --> h : pSz 0 = 1 ∧ (pCd 0 0 = 0 ∧ pCo 0 0 = 1) ∧ pSz 1 = 2 ∧ (pCd 1 0 = 0 ∧ pCo 1 0 = 1) ∧ (pCd 1 1 = 2 ∧ pCo 1 1 = -1) ∧ pSz 2 = 2 ∧ (pCd 2 0 = 0 ∧ pCo 2 0 = 1) ∧ (pCd 2 1 = 67108864 ∧ pCo 2 1 = -1) ∧ pSz 3 = 5 ∧ (pCd 3 0 = 0 ∧ pCo 3 0 = 1) ∧ (pCd 3 1 = 2 ∧ pCo 3 1 = -1) ∧ (pCd 3 2 = 64 ∧ pCo 3 2 = -1) ∧ (pCd 3 3 = 67108864 ∧ pCo 3 3 = -1) ∧ pCd 3 4 = 33554465 ∧ pCo 3 4 = 2
  simp [va, ev, h, mo, pEx]
lemma vn {n} (hn : n<4) : 0 ≤ va (zf u v w) n := by
  have h := H.1; simp only [pis] at h
  --> h : pSz 0 = 1 ∧ (pCd 0 0 = 0 ∧ pCo 0 0 = 1) ∧ pSz 1 = 2 ∧ (pCd 1 0 = 0 ∧ pCo 1 0 = 1) ∧ (pCd 1 1 = 2 ∧ pCo 1 1 = -1) ∧ pSz 2 = 2 ∧ (pCd 2 0 = 0 ∧ pCo 2 0 = 1) ∧ (pCd 2 1 = 67108864 ∧ pCo 2 1 = -1) ∧ pSz 3 = 5 ∧ (pCd 3 0 = 0 ∧ pCo 3 0 = 1) ∧ (pCd 3 1 = 2 ∧ pCo 3 1 = -1) ∧ (pCd 3 2 = 64 ∧ pCo 3 2 = -1) ∧ (pCd 3 3 = 67108864 ∧ pCo 3 3 = -1) ∧ pCd 3 4 = 33554465 ∧ pCo 3 4 = 2
  have c : d3 (tv u e4) (tv u (st v))^2 ≤ d3 (tv u e4) (tv u e4)*d3 (tv u (st v)) (tv u (st v)) := by
    simp only [d3, ← sq]; /-> ⊢ (∑ k, tv u e4 k * tv u (st v) k) ^ 2 ≤ (∑ x, tv u e4 x ^ 2) * ∑ x, tv u (st v) x ^ 2 -/ exact sum_mul_sq_le_sq_mul_sq _ _ _
  simp only [tt, de, ed, e1, st1] at c
  --> c : ((st v).1 - (st u).1 * d4 (st u) (st v)) ^ 2 ≤ (1 - (st u).1 * (st u).1) * (1 - d4 (st u) (st v) * d4 (st u) (st v))
  interval_cases n <;> simp only [va, ev, h, sum_range_succ] <;> simp [mo_e, pEx, zf, -sq_le_one_iff_abs_le_one] <;> linarith [b2 u, b1 u _ (st1 v)]
lemma vx {r s i j} (hr : r<2) (hs : s<2) (hi : i<lN) (hj : j<lN) : va (zf u v w) (lX r s i j) = d3 (nv u (ch r v w) i) (nv u (ch s v w) j) := by
  have h := H.2.1 r hr s hs i hi j hj
  --> h : lLit (lX r s i j) r s (lNode i) (lNode j) = 1
  simp only [lLit, pis, ite_eq_left_iff, zero_ne_one, imp_false, not_not] at h
  have e (v w) : d3 (nv u v i) (nv u w j) = d3 (tv u e4) (tv u e4)+lNode i*d3 (tv u e4) (tv u (st v))+lNode j*d3 (tv u e4) (tv u (st w))+lNode i*lNode j*d3 (tv u (st v)) (tv u (st w)) := by
    simp only [d3, nv, Fin.sum_univ_three]; ring
  simp only [va, ev, h, sum_range_succ, e, tt]
  interval_cases r <;> interval_cases s <;> simp [mo_e, pEx, zf, lT, lU, ch, d4c (st w) (st v)] <;> ring
lemma vp {s i j} (hs : s<2) (hi : i<lN) (hj : j<lN) (L) : L<lN → va (zf u v w) (lP s i j L) = lg L (nv u v i) (nv u (ch s v w) j) := by
  obtain ⟨a,b,c,d⟩ := H.2.2.1 s hs i hi j hj
  --> a : lP s i j 0 = 0;  b : pOk (lX 0 s i j) 0 (lP s i j 1) = 1
  --> c : ∀ k < pSz (lP s i j 1), pCo (lP s i j 1) k = pMul (lX 0 s i j) 0 (lP s i j 1) k
  have x := vx H u v w two_pos hs hi hj
  --> x : va (zf u v w) (lX 0 s i j) = d3 (nv u (ch 0 v w) i) (nv u (ch s v w) j)
  induction L using Nat.twoStepInduction with
  --> ⊢ 0 < lN → va (zf u v w) (lP s i j 0) = lg 0 (nv u v i) (nv u (ch s v w) j)
  | zero => intro; rw [a, v0 H]; /-> a✝ : 0 < lN  ⊢ 1 = lg 0 (nv u v i) (nv u (ch s v w) j) -/ rfl
  --> ⊢ 1 < lN → va (zf u v w) (lP s i j 1) = lg 1 (nv u v i) (nv u (ch s v w) j)
  | one => intro; rw [va, ev_c _ c, pmul _ b, v0 H, x, mul_one]; /-> a✝ : 1 < lN  ⊢ d3 (nv u (ch 0 v w) i) (nv u (ch s v w) j) = lg 1 (nv u v i) (nv u (ch s v w) j) -/ rfl
  | more L p q =>
    --> p : L < lN → va (zf u v w) (lP s i j L) = lg L (nv u v i) (nv u (ch s v w) j)
    --> q : L + 1 < lN → va (zf u v w) (lP s i j (L + 1)) = lg (L + 1) (nv u v i) (nv u (ch s v w) j)
    --> ⊢ L + 2 < lN → va (zf u v w) (lP s i j (L + 2)) = lg (L + 2) (nv u v i) (nv u (ch s v w) j)
    intro l; obtain ⟨a,b,c,d,e⟩ := d L (by omega)
    --> l : L + 2 < lN;  a : pOk (lX s s j j) (lP s i j L) (lZ s i j L) = 1
    --> b : pOk (lX 0 s i j) (lP s i j (L + 1)) (lP s i j (L + 2)) = 1
    --> c : pOk (lX 0 0 i i) (lZ s i j L) (lP s i j (L + 2)) = 1
    --> d : ∀ k < pSz (lZ s i j L), pCo (lZ s i j L) k = pMul (lX s s j j) (lP s i j L) (lZ s i j L) k
    --> e : ∀ k < pSz (lP s i j (L + 2)), pCo (lP s i j (L + 2)) k = (2 * ↑L + 3) * pMul (lX 0 s i j) (lP s i j (L + 1)) (lP s i j (L + 2)) k - (↑L + 1) ^ 2 * pMul (lX 0 0 i i) (lZ s i j L) (lP s i j (L + 2)) k
    rw [va, ev_c _ e, ev_b, ev_m, ev_m, pmul _ b, pmul _ c, x, q (by omega), vx H u v w two_pos two_pos hi hi, va, ev_c _ d, pmul _ a, p (by omega), vx H u v w hs hs hj hj]
    --> ⊢ (2 * ↑L + 3) * (d3 (nv u (ch 0 v w) i) (nv u (ch s v w) j) * lg (L + 1) (nv u v i) (nv u (ch s v w) j)) - (↑L + 1) ^ 2 * (d3 (nv u (ch 0 v w) i) (nv u (ch 0 v w) i) * (d3 (nv u (ch s v w) j) (nv u (ch s v w) j) * lg L (nv u v i) (nv u (ch s v w) j))) = …
    simp only [lg, leg, show ch 0 v w = v from rfl]; ring
lemma vb {s L a} (hs : s<2) (hL : L<lN) (ha : a<L+1) (f) : ev (zf u v w) (lB s L a) f = ∑ i ∈ range (pSz (lB 0 L a)), f i*bm L a u (ch s v w) i := by
  obtain ⟨p,q⟩ := H.2.2.2.2.1 s hs L hL a ha
  --> p : pSz (lB s L a) = pSz (lB 0 L a)
  --> q : ∀ i < pSz (lB 0 L a), pCd (lB s L a) i = lTwo s (lEx L a i 0) (lEx L a i 1) (lEx L a i 5) ∧ lEx L a i 0 + lEx L a i 1 + lEx L a i 5 + 3 ≤ lD
  rw [ev, p]; refine sum_congr rfl fun i hi => ?_
  --> i : ℕ;  hi : i ∈ range (pSz (lB 0 L a))
  --> ⊢ f i * mo (zf u v w) (pCd (lB s L a) i) = f i * bm L a u (ch s v w) i
  have l (k) : lEx L a i k<32 := Nat.mod_lt _ (by omega)
  rw [(q i (mem_range.1 hi)).1, two _ _ _ _ (l _) (l _) (l _), bm]
lemma vk {s} (hs : s<2) : ev (zf u v w) 4 (lK s) = KK u v (ch s v w) := by
  unfold lK KK
  --> ⊢ (ev (zf u v w) 4 fun i => ∑ L ∈ range lN, ∑ a ∈ range (L + 1), ∑ b ∈ range (L + 1), ∑ k ∈ range (pSz (lM s L a b)), if pHit (lM s L a b) (lQ s L a b) 4 i k < pSz (lQ s L a b) then pCo (lM s L a b) k * lQk s L a b (pHit (lM s L a b) (lQ s L a b) 4 i k) else 0) = ∑ L ∈ range lN, ∑ a ∈ range (L + 1), ∑ b ∈ range (L + 1), MM L u v (ch s v w) a b * QQ L u v (ch s v w) a b (lXk L a b)
  rw [ev_s]; refine sum_congr rfl fun L hL => ?_
  --> L : ℕ;  hL : L ∈ range lN  ⊢ (ev (zf u v w) 4 fun i => …) = …
  rw [ev_s]; refine sum_congr rfl fun a ha => ?_
  --> a : ℕ;  ha : a ∈ range (L + 1)  ⊢ (ev (zf u v w) 4 fun i => …) = …
  rw [ev_s]; refine sum_congr rfl fun b hb => ?_
  --> b : ℕ;  hb : b ∈ range (L + 1)  ⊢ (ev (zf u v w) 4 fun i => …) = …
  rw [mem_range] at hL ha hb
  --> hL : L < lN;  ha : a < L + 1;  hb : b < L + 1
  have h := H.2.2.2.1 s hs L hL
  --> h : ∀ a < L + 1, ∀ b < L + 1, pOk 0 (lM s L a b) (lO s L) = 1 ∧ pOk 0 (lP s a b L) (lO s L) = 1 ∧ (∀ k < pSz (lO s L), pMul 0 (lM s L a b) (lO s L) k = ∑ i ∈ range (L + 1), ∑ j ∈ range (L + 1), lW L a i * lW L b j * pMul 0 (lP s i j L) (lO s L) k) ∧ pOk (lB 0 L a) (lB s L b) (lQ s L a b) = 1 ∧ pOk (lM s L a b) (lQ s L a b) 4 = 1
  obtain ⟨p,-,q,r,t⟩ := h a ha b hb
  --> p : pOk 0 (lM s L a b) (lO s L) = 1
  --> q : ∀ k < pSz (lO s L), pMul 0 (lM s L a b) (lO s L) k = ∑ i ∈ range (L + 1), ∑ j ∈ range (L + 1), lW L a i * lW L b j * pMul 0 (lP s i j L) (lO s L) k
  --> r : pOk (lB 0 L a) (lB s L b) (lQ s L a b) = 1;  t : pOk (lM s L a b) (lQ s L a b) 4 = 1
  rw [gat2 _ t]; refine congrArg₂ _ ?_ ?_
  --> ⊢ va (zf u v w) (lM s L a b) = MM L u v (ch s v w) a b
  · have e := ev_c (zf u v w) q
    --> e : ev (zf u v w) (lO s L) (pMul 0 (lM s L a b) (lO s L)) = ev (zf u v w) (lO s L) fun i => ∑ i_1 ∈ range (L + 1), ∑ j ∈ range (L + 1), lW L a i_1 * lW L b j * pMul 0 (lP s i_1 j L) (lO s L) i
    rw [pmul _ p, v0 H, one_mul] at e
    --> e : va (zf u v w) (lM s L a b) = …
    rw [e, ev_s]; refine sum_congr rfl fun i hi => ?_
    --> i : ℕ;  hi : i ∈ range (L + 1)
    --> ⊢ (ev (zf u v w) (lO s L) fun i_1 => ∑ j ∈ range (L + 1), lW L a i * lW L b j * pMul 0 (lP s i j L) (lO s L) i_1) = ∑ j ∈ range (L + 1), lW L a i * lW L b j * lg L (nv u v i) (nv u (ch s v w) j)
    rw [ev_s]; refine sum_congr rfl fun j hj => ?_
    --> j : ℕ;  hj : j ∈ range (L + 1)  ⊢ (ev (zf u v w) (lO s L) fun i_1 => …) = …
    rw [mem_range] at hi hj
    --> hi : i < L + 1;  hj : j < L + 1
    rw [ev_m, pmul _ (h i hi j hj).2.1, v0 H, one_mul, vp H u v w hs (by omega) (by omega) L hL]
  --> ⊢ ev (zf u v w) (lQ s L a b) (lQk s L a b) = QQ L u v (ch s v w) a b (lXk L a b)
  · unfold lQk
    --> ⊢ (ev (zf u v w) (lQ s L a b) fun i => if i < pSz (lQ s L a b) then ∑ k ∈ range (pSz (lB 0 L a)), if pHit (lB 0 L a) (lB s L b) (lQ s L a b) i k < pSz (lB s L b) then lXk L a b k (pHit (lB 0 L a) (lB s L b) (lQ s L a b) i k) else 0 else 0) = QQ L u v (ch s v w) a b (lXk L a b)
    rw [ev_c _ fun i hi => if_pos hi, gat _ r, vb H u v w two_pos hL ha]
    --> ⊢ ∑ i ∈ range (pSz (lB 0 L a)), ev (zf u v w) (lB s L b) (lXk L a b i) * bm L a u (ch 0 v w) i = QQ L u v (ch s v w) a b (lXk L a b)
    simp only [vb H u v w hs hL hb, sum_mul, show ch 0 v w = v from rfl]
    --> ⊢ ∑ x ∈ range (pSz (lB 0 L a)), ∑ i ∈ range (pSz (lB 0 L b)), lXk L a b x i * bm L b u (ch s v w) i * bm L a u v x = QQ L u v (ch s v w) a b (lXk L a b)
    exact sum_congr rfl fun _ _ => sum_congr rfl fun _ _ => by ring
lemma pg {b} (hb : b<lNs+lN) : PK (lG b) := by
  obtain ⟨f,h⟩ := QM.psd_factor (H.2.2.2.2.2.2.2.2.2.1 b hb) (fun i hi j hj => by simp [lG, hi, hj, max_comm, min_comm])
  --> f : ℕ → Fin (lDim b) → ℝ;  h : ∀ i < lDim b, ∀ j < lDim b, lG b i j = ∑ a, f i a * f j a
  refine ⟨Fin (lDim b), inferInstance, fun k i => if i<lDim b then f i k else 0, fun i j => ?_⟩
  --> i j : ℕ
  --> ⊢ lG b i j = ∑ i_1, (fun k i => if i < lDim b then f i k else 0) i_1 i * (fun k i => if i < lDim b then f i k else 0) i_1 j
  by_cases a : i<lDim b <;> by_cases c : j<lDim b
  --> a : i < lDim b;  c : j < lDim b
  · simp [a, c, h]
  --> a : i < lDim b;  c : ¬j < lDim b
  all_goals simp [lG, a, c]
lemma vs : 0 ≤ ev (zf u v w) 4 lS := by
  unfold lS; rw [ev_s]; refine sum_nonneg fun b hb => ?_
  --> b : ℕ;  hb : b ∈ range lNs
  --> ⊢ 0 ≤ ev (zf u v w) 4 fun i => ∑ k ∈ range (pSz (lSm b)), if pHit (lSm b) (lSq b) 4 i k < pSz (lSq b) then pCo (lSm b) k * lQs b (pHit (lSm b) (lSq b) 4 i k) else 0
  rw [mem_range] at hb
  --> hb : b < lNs
  obtain ⟨p,q,r⟩ := H.2.2.2.2.2.2.2.2.1 b hb
  --> p : lSm b < 4;  q : pOk (lSb b) (lSb b) (lSq b) = 1;  r : pOk (lSm b) (lSq b) 4 = 1
  rw [gat2 _ r]; refine mul_nonneg (vn H u v w p) ?_
  --> ⊢ 0 ≤ ev (zf u v w) (lSq b) (lQs b)
  unfold lQs; rw [ev_c _ fun i hi => if_pos hi, gat _ q]
  --> ⊢ 0 ≤ ev (zf u v w) (lSb b) fun a => ev (zf u v w) (lSb b) (lXs b a)
  have k : PK (lXs b) := (pg H (b := b) (by omega)).lin (fun _ => range 2) (lSc b) (lSi b)
  refine ((k.mul (.sq fun i => mo (zf u v w) (pCd (lSb b) i))).sn (range (pSz (lSb b))) fun i => i).trans_eq ?_
  --> ⊢ ∑ a ∈ range (pSz (lSb b)), ∑ b_1 ∈ range (pSz (lSb b)), lXs b a b_1 * (mo (zf u v w) (pCd (lSb b) a) * mo (zf u v w) (pCd (lSb b) b_1)) = …
  simp only [ev, sum_mul]
  --> ⊢ … = ∑ i ∈ range (pSz (lSb b)), ∑ i_1 ∈ range (pSz (lSb b)), lXs b i i_1 * mo (zf u v w) (pCd (lSb b) i_1) * mo (zf u v w) (pCd (lSb b) i)
  exact sum_congr rfl fun _ _ => sum_congr rfl fun _ _ => by ring
lemma vd {a b c} (h : a+b+c ≤ lD) : ev (zf u v w) 4 (lDl a b c) = m3 (st u) (st v) a b c := by
  have l := H.2.2.2.2.2.1.2.2.1
  --> l : lD < 32
  obtain ⟨p,q⟩ := (H.2.2.2.2.2.2.1 a (by omega) b (by omega) c (by omega)).resolve_left (by omega)
  --> p : lAt a b c < pSz 4;  q : pCd 4 (lAt a b c) = lTwo 0 a b c
  simp only [ev, lDl, Nat.cast_ite, Nat.cast_one, Nat.cast_zero, ite_mul, one_mul, zero_mul, sum_ite_eq', mem_range, p, if_true, q]
  --> ⊢ mo (zf u v w) (lTwo 0 a b c) = m3 (st u) (st v) a b c
  exact two u v w 0 (by omega) (by omega) (by omega)
lemma vt : ev (zf u v w) 4 lTot = 66/mKap*(pG (st u).1*(pG (st v).1*pH (d4 (st u) (st v)))) + 6*0.023^2/mKap^4*pT (st u).1+66*Dv u v-132*KK u v v-1320*KK u v w-ev (zf u v w) 4 lS-lE := by
  obtain ⟨n,-,-,p,q,-⟩ := H.2.2.2.2.2.1
  --> n : 2 ≤ lN;  p : mNG + mNG + mNH ≤ lD + 3;  q : mNT ≤ lD + 1
  unfold lTot
  --> ⊢ (ev (zf u v w) 4 fun i => 66 / mKap * ∑ a ∈ range mNG, mCG a * ∑ b ∈ range mNG, mCG b * ∑ c ∈ range mNH, mCH c * lDl a b c i + 6 * 23e-3 ^ 2 / mKap ^ 4 * ∑ a ∈ range mNT, mCT a * lDl a 0 0 i + 66 * ∑ m ∈ range 2, ∑ k ∈ range (pSz (lB 0 1 m)), lF m k * lDv m (lEx 1 m k 0) (lEx 1 m k 1) (lEx 1 m k 5) i - 132 * lK 0 i - 1320 * lK 1 i - lS i - lE * lDl 0 0 0 i) = …
  simp only [ev_a, ev_b, ev_m, ev_s]
  rw [vk H u v w two_pos, vk H u v w one_lt_two, vd H u v w (a := 0) (b := 0) (c := 0) (by omega)]
  refine congrArg₂ _ (congrArg₂ _ (congrArg₂ _ (congrArg₂ _ (congrArg₂ _ (congrArg₂ _ (congrArg _ ?_) (congrArg _ ?_)) (congrArg _ ?_)) rfl) rfl) rfl) (by simp [m3])
  --> ⊢ ∑ x ∈ range mNG, mCG x * ∑ x_1 ∈ range mNG, mCG x_1 * ∑ x_2 ∈ range mNH, mCH x_2 * ev (zf u v w) 4 (lDl x x_1 x_2) = pG (st u).1 * …
  · simp only [pG, pH, sum_mul]; simp only [mul_sum]
    --> ⊢ ∑ x ∈ range mNG, ∑ x_1 ∈ range mNG, ∑ i ∈ range mNH, mCG x * (mCG x_1 * (mCH i * ev (zf u v w) 4 (lDl x x_1 i))) = ∑ x ∈ range mNG, ∑ x_1 ∈ range mNG, ∑ i ∈ range mNH, mCG x * (st u).1 ^ x * (mCG x_1 * (st v).1 ^ x_1 * (mCH i * d4 (st u) (st v) ^ i))
    refine sum_congr rfl fun a ha => sum_congr rfl fun b hb => sum_congr rfl fun c hc => ?_
    --> a : ℕ;  ha : a ∈ range mNG;  b : ℕ;  hb : b ∈ range mNG;  c : ℕ;  hc : c ∈ range mNH
    --> ⊢ mCG a * (mCG b * (mCH c * ev (zf u v w) 4 (lDl a b c))) = mCG a * (st u).1 ^ a * (mCG b * (st v).1 ^ b * (mCH c * d4 (st u) (st v) ^ c))
    rw [mem_range] at ha hb hc
    --> ha : a < mNG;  hb : b < mNG;  hc : c < mNH
    rw [vd H u v w (by omega), m3]; /-> ⊢ mCG a * (mCG b * (mCH c * ((st u).1 ^ a * (st v).1 ^ b * d4 (st u) (st v) ^ c))) = … -/ ring
  --> ⊢ ∑ x ∈ range mNT, mCT x * ev (zf u v w) 4 (lDl x 0 0) = pT (st u).1
  · refine sum_congr rfl fun a ha => ?_
    --> a : ℕ;  ha : a ∈ range mNT  ⊢ mCT a * ev (zf u v w) 4 (lDl a 0 0) = mCT a * (st u).1 ^ a
    rw [mem_range] at ha
    --> ha : a < mNT
    rw [vd H u v w (by omega), m3]; /-> ⊢ mCT a * ((st u).1 ^ a * (st v).1 ^ 0 * d4 (st u) (st v) ^ 0) = mCT a * (st u).1 ^ a -/ ring
  --> ⊢ ∑ x ∈ range 2, ∑ x_1 ∈ range (pSz (lB 0 1 x)), lF x x_1 * ev (zf u v w) 4 (lDv x (lEx 1 x x_1 0) (lEx 1 x x_1 1) (lEx 1 x x_1 5)) = Dv u v
  · refine sum_congr rfl fun m hm => sum_congr rfl fun k hk => congrArg _ ?_
    --> m : ℕ;  hm : m ∈ range 2;  k : ℕ;  hk : k ∈ range (pSz (lB 0 1 m))
    --> ⊢ ev (zf u v w) 4 (lDv m (lEx 1 m k 0) (lEx 1 m k 1) (lEx 1 m k 5)) = dm m (lEx 1 m k 0) (lEx 1 m k 1) (lEx 1 m k 5) (m3 (st u) (st v))
    have := ((H.2.2.2.2.1 0 two_pos 1 n m (mem_range.1 hm)).2 k (mem_range.1 hk)).2
    --> this : lEx 1 m k 0 + lEx 1 m k 1 + lEx 1 m k 5 + 3 ≤ lD
    generalize lEx 1 m k 0 = a, lEx 1 m k 1 = b, lEx 1 m k 5 = c at *
    --> a b c : ℕ;  this : a + b + c + 3 ≤ lD
    --> ⊢ ev (zf u v w) 4 (lDv m a b c) = dm m a b c (m3 (st u) (st v))
    unfold lDv dm
    by_cases h : m=0 <;> simp only [h, if_true, if_false, ev_a, ev_b, ev_m] <;> simp (disch := omega) only [vd H u v w]
lemma kk (s : Finset (Fin 12)) (y : Fin 12 → V3) : (∑ c, (∑ j ∈ s, Fv u (y j) c)^2)/2 ≤ ∑ j ∈ s, ∑ k ∈ s, KK u (y j) (y k) := by
  obtain ⟨n,n7,-,-,-,h⟩ := H.2.2.2.2.2.1
  --> n : 2 ≤ lN;  n7 : lN ≤ 7
  --> h : lNode 0 = 0 ∧ lNode 1 = 1 ∧ lW 1 0 0 = 1 ∧ lW 1 0 1 = 0 ∧ lW 1 1 0 = -1 ∧ lW 1 1 1 = 1
  let K L v w := ∑ a ∈ range (L+1), ∑ b ∈ range (L+1), MM L u v w a b*QQ L u v w a b fun i j => lG (lNs+L) (lI L a+i) (lI L b+j)
  have p {L} (l : L<lN) : PK (K L) := by
    have A := (pkl (L := L) (by omega)).lin (U := V3 × ℕ) (fun _ => range (L+1)) (fun p => lW L p.2) (fun p => nv u p.1)
    --> A : PK fun x y => ∑ a ∈ range (L + 1), ∑ b ∈ range (L + 1), lW L x.2 a * lW L y.2 b * leg (d3 (nv u x.1 a) (nv u y.1 b)) (d3 (nv u x.1 a) (nv u x.1 a) * d3 (nv u y.1 b) (nv u y.1 b)) L
    have B := (pg H (b := lNs+L) (by omega)).lin (U := V3 × ℕ) (fun p => range (pSz (lB 0 L p.2))) (fun p => bm L p.2 u p.1) (fun p i => lI L p.2+i)
    --> B : PK fun x y => ∑ a ∈ range (pSz (lB 0 L x.2)), ∑ b ∈ range (pSz (lB 0 L y.2)), bm L x.2 u x.1 a * bm L y.2 u y.1 b * lG (lNs + L) (lI L x.2 + a) (lI L y.2 + b)
    refine ((A.mul B).lin (fun _ => range (L+1)) (fun _ _ => 1) Prod.mk).eq fun v w => ?_
    --> v w : V3  ⊢ (long)
    simp only [one_mul]; /-> ⊢ K L v w = ∑ x ∈ range (L + 1), ∑ x_1 ∈ range (L + 1), (∑ x_2 ∈ range (L + 1), ∑ x_3 ∈ range (L + 1), lW L x x_2 * lW L x_1 x_3 * leg (d3 (nv u v x_2) (nv u w x_3)) (d3 (nv u v x_2) (nv u v x_2) * d3 (nv u w x_3) (nv u w x_3)) L) * ∑ x_2 ∈ range (pSz (lB 0 L x)), ∑ x_3 ∈ range (pSz (lB 0 L x_1)), bm L x u v x_2 * bm L x_1 u w x_3 * lG (lNs + L) (lI L x + x_2) (lI L x_1 + x_3) -/ rfl
  have e (v w) : KK u v w = ∑ L ∈ range lN, K L v w + d3 (Fv u v) (Fv u w)/2 := by
    let f a v := ∑ i ∈ range (pSz (lB 0 1 a)), lF a i*bm 1 a u v i
    have q (L a b) : QQ L u v w a b (lXk L a b) = (QQ L u v w a b fun i j => lG (lNs+L) (lI L a+i) (lI L b+j)) + if L=1 then f a v*f b w/2 else 0 := by
      simp only [QQ, lXk, mul_add, sum_add_distrib, add_right_inj]
      --> ⊢ (∑ x ∈ range (pSz (lB 0 L a)), ∑ x_1 ∈ range (pSz (lB 0 L b)), bm L a u v x * bm L b u w x_1 * if L = 1 then lF a x * lF b x_1 / 2 else 0) = …
      split_ifs with l
      --> l : L = 1
      --> ⊢ ∑ x ∈ range (pSz (lB 0 L a)), ∑ x_1 ∈ range (pSz (lB 0 L b)), bm L a u v x * bm L b u w x_1 * (lF a x * lF b x_1 / 2) = f a v * f b w / 2
      · subst l; simp only [f, sum_mul_sum, sum_div]
        --> ⊢ ∑ x ∈ range (pSz (lB 0 1 a)), ∑ x_1 ∈ range (pSz (lB 0 1 b)), bm 1 a u v x * bm 1 b u w x_1 * (lF a x * lF b x_1 / 2) = ∑ x ∈ range (pSz (lB 0 1 a)), ∑ i ∈ range (pSz (lB 0 1 b)), lF a x * bm 1 a u v x * (lF b i * bm 1 b u w i) / 2
        exact sum_congr rfl fun _ _ => sum_congr rfl fun _ _ => by ring
      --> l : ¬L = 1
      --> ⊢ ∑ x ∈ range (pSz (lB 0 L a)), ∑ x_1 ∈ range (pSz (lB 0 L b)), bm L a u v x * bm L b u w x_1 * 0 = 0
      · simp
    have r (v c) : Fv u v c = ∑ m ∈ range 2, f m v*tv u (cv m (st v)) c := by
      simp only [Fv, f, sum_mul, fm, bm, m3, de, mul_assoc]
    simp only [KK, q, mul_add, sum_add_distrib, K, add_right_inj]
    --> ⊢ (∑ x ∈ range lN, ∑ x_1 ∈ range (x + 1), ∑ x_2 ∈ range (x + 1), MM x u v w x_1 x_2 * if x = 1 then f x_1 v * f x_2 w / 2 else 0) = d3 (Fv u v) (Fv u w) / 2
    rw [sum_eq_single_of_mem 1 (mem_range.2 n) (fun L _ l => by simp [l])]
    --> ⊢ (∑ x ∈ range (1 + 1), ∑ x_1 ∈ range (1 + 1), MM 1 u v w x x_1 * if 1 = 1 then f x v * f x_1 w / 2 else 0) = d3 (Fv u v) (Fv u w) / 2
    simp [sum_range_succ, MM, lg, leg, d3, r, nv, h, cv, Fin.sum_univ_three]; ring
  simp only [e, sum_add_distrib]
  --> ⊢ … ≤ ∑ x ∈ s, ∑ x_1 ∈ s, ∑ L ∈ range lN, K L (y x) (y x_1) + ∑ x ∈ s, ∑ x_1 ∈ s, d3 (Fv u (y x)) (Fv u (y x_1)) / 2
  refine le_add_of_nonneg_of_le ?_ (le_of_eq ?_)
  --> ⊢ 0 ≤ ∑ x ∈ s, ∑ x_1 ∈ s, ∑ L ∈ range lN, K L (y x) (y x_1)
  · rw [sum_congr rfl fun _ _ => sum_comm, sum_comm]
    --> ⊢ 0 ≤ ∑ y_1 ∈ range lN, ∑ x ∈ s, ∑ x_1 ∈ s, K y_1 (y x) (y x_1)
    exact sum_nonneg fun L l => (p (mem_range.1 l)).sn s y
  --> ⊢ (∑ c, (∑ j ∈ s, Fv u (y j) c) ^ 2) / 2 = ∑ x ∈ s, ∑ x_1 ∈ s, d3 (Fv u (y x)) (Fv u (y x_1)) / 2
  · simp only [← sum_div, d3, Fin.sum_univ_three, sum_add_distrib, sq, sum_mul_sum]
lemma sw {p} (hp : p<3) (z y : ℕ → ℝ) (e : ∀ k<6, z k = y (lSg p k)) (f : ℕ → ℝ) : ev z 4 (fun i => f (lSw p i)) = ev y 4 f := by
  have h := H.2.2.2.2.2.2.2.1 p hp
  --> h : ∀ i < pSz 4, lSw p i < pSz 4 ∧ lSw p (lSw p i) = i ∧ ∀ k < 6, pEx (pCd 4 (lSw p i)) k = pEx (pCd 4 i) (lSg p k)
  symm; refine sum_nbij' (lSw p) (lSw p) ?_ ?_ ?_ ?_ ?_ <;> simp only [mem_range] <;> intro i hi <;> obtain ⟨a,b,c⟩ := h i hi <;> try assumption
  --> i : ℕ;  hi : i < pSz 4;  a : lSw p i < pSz 4;  b : lSw p (lSw p i) = i
  --> c : ∀ k < 6, pEx (pCd 4 (lSw p i)) k = pEx (pCd 4 i) (lSg p k)
  --> ⊢ f i * mo y (pCd 4 i) = f (lSw p (lSw p i)) * mo z (pCd 4 (lSw p i))
  rw [b]; refine congrArg _ ?_
  --> ⊢ mo y (pCd 4 i) = mo z (pCd 4 (lSw p i))
  simp (disch := omega) only [mo_e, c, e]
  --> ⊢ y 0 ^ pEx (pCd 4 i) 0 * y 1 ^ pEx (pCd 4 i) 1 * y 2 ^ pEx (pCd 4 i) 2 * y 3 ^ pEx (pCd 4 i) 3 * y 4 ^ pEx (pCd 4 i) 4 * y 5 ^ pEx (pCd 4 i) 5 = y (lSg p 0) ^ pEx (pCd 4 i) (lSg p 0) * y (lSg p 1) ^ pEx (pCd 4 i) (lSg p 1) * y (lSg p 2) ^ pEx (pCd 4 i) (lSg p 2) * y (lSg p 3) ^ pEx (pCd 4 i) (lSg p 3) * y (lSg p 4) ^ pEx (pCd 4 i) (lSg p 4) * y (lSg p 5) ^ pEx (pCd 4 i) (lSg p 5)
  interval_cases p <;> simp only [lSg, Nat.reduceDiv, Nat.reduceMul, Nat.reduceMod, Nat.reduceAdd, Nat.reduceSub] <;> ring
def ff (u v w : V3) := ev (zf u v w) 4 lTot
lemma rs : -lRes ≤ ff u v w+ff u w v+(ff w v u+ff w u v)+(ff v u w+ff v w u) := by
  have a (u v w) : ff u v w+ff u w v = ev (zf u v w) 4 lR1 := by
    unfold lR1 ff; /-> ⊢ ev (zf u v w) 4 lTot + ev (zf u w v) 4 lTot = ev (zf u v w) 4 fun i => lTot i + lTot (lSw 0 i) -/ rw [ev_a, sw H (p := 0) (by omega) (zf u v w) (zf u w v) (fun k _ => by interval_cases k <;> simp [lSg, zf, d4c])]
  rw [a, a, a, ← sw H (p := 1) (by omega) (zf u v w) (zf w v u) (fun k _ => by interval_cases k <;> simp [lSg, zf, d4c]),
    ← sw H (p := 2) (by omega) (zf u v w) (zf v u w) (fun k _ => by interval_cases k <;> simp [lSg, zf, d4c]), ← ev_a, ← ev_a, lRes, ← sum_neg_distrib]
  --> ⊢ ∑ x ∈ range (pSz 4), -|lR1 x + lR1 (lSw 1 x) + lR1 (lSw 2 x)| ≤ ev (zf u v w) 4 fun i => lR1 i + lR1 (lSw 1 i) + lR1 (lSw 2 i)
  refine sum_le_sum fun i _ => neg_le_of_abs_le ?_
  --> i : ℕ;  x✝ : i ∈ range (pSz 4)
  --> ⊢ |(fun i => …) i * mo (zf u v w) (pCd 4 i)| ≤ |lR1 i + lR1 (lSw 1 i) + lR1 (lSw 2 i)|
  rw [abs_mul]; refine mul_le_of_le_one_right (abs_nonneg _) ?_
  --> ⊢ |mo (zf u v w) (pCd 4 i)| ≤ 1
  rw [mo, abs_prod]; /-> ⊢ ∏ x ∈ range 6, |zf u v w x ^ pEx (pCd 4 i) x| ≤ 1 -/ exact prod_le_one (fun _ _ => abs_nonneg _) fun k _ => by rw [abs_pow]; /-> k : ℕ;  x✝ : k ∈ range 6  ⊢ |zf u v w k| ^ pEx (pCd 4 i) k ≤ 1 -/ exact pow_le_one₀ (abs_nonneg _) (zb ..)
end LB
end
end

-- Module Lo2
section
noncomputable section
namespace LB
open Finset Numerics
def Tr (f : Fin 12 → Fin 12 → Fin 12 → ℝ) := ∑ i, ∑ j ∈ univ.erase i, ∑ k ∈ (univ.erase i).erase j, f i j k
lemma se (s : Finset (Fin 12)) (f : Fin 12 → Fin 12 → ℝ) : ∑ i ∈ s, ∑ j ∈ s.erase i, f i j = ∑ i ∈ s, ∑ j ∈ s.erase i, f j i :=
  sum_comm' (by grind)
lemma T1 (f) : Tr (fun i j k => f i k j) = Tr f := sum_congr rfl fun _ _ => se _ _
lemma T2 (f) : Tr (fun i j k => f j i k) = Tr f := by
  unfold Tr; rw [se]; /-> ⊢ ∑ i, ∑ j ∈ univ.erase i, ∑ k ∈ (univ.erase j).erase i, (fun i j k => f j i k) j i k = ∑ i, ∑ j ∈ univ.erase i, ∑ k ∈ (univ.erase i).erase j, f i j k -/ exact sum_congr rfl fun _ _ => sum_congr rfl fun _ _ => by rw [erase_right_comm]
lemma Ta (f g : Fin 12 → Fin 12 → Fin 12 → ℝ) : Tr (fun i j k => f i j k+g i j k) = Tr f+Tr g := by simp only [Tr, sum_add_distrib]
lemma Tc (f : Fin 12 → Fin 12 → ℝ) : Tr (fun i j _ => f i j) = 10*∑ i, ∑ j ∈ univ.erase i, f i j := by
  simp only [Tr, mul_sum]; refine sum_congr rfl fun i _ => sum_congr rfl fun j h => ?_
  rw [sum_const, card_erase_of_mem h]; simp
lemma Tl {f g} (h : ∀ i j k, i ≠ j → f i j k ≤ g i j k) : Tr f ≤ Tr g :=
  sum_le_sum fun _ _ => sum_le_sum fun _ j => sum_le_sum fun _ _ => h _ _ _ (ne_of_mem_erase j).symm
lemma cb (u v) {r : ℝ} (hr : 0<r) (e : d3 (u-v) (u-v) = r^2) : pG (st u).1*(pG (st v).1*pH (d4 (st u) (st v))) ≤ r⁻¹ := by
  have g (u) : ∃ a>0, P u = a^2 ∧ 0 ≤ pG (st u).1 ∧ pG (st u).1 ≤ a := by
    have p := Pp u
    --> p : 0 < P u
    refine ⟨√(P u), by positivity, (Real.sq_sqrt p.le).symm, bG0 p.le (by nlinarith [Pe u, d3n u]), ?_⟩
    --> ⊢ pG (st u).1 ≤ √(P u)
    have := bG (Real.sqrt_nonneg (P u)); /-> this : pG (√(P u) ^ 2 - 1) ≤ √(P u) -/ rwa [Real.sq_sqrt p.le] at this
  obtain ⟨a,a0,a1,a2,a3⟩ := g u; obtain ⟨b,b0,b1,b2,b3⟩ := g v
  --> a : ℝ;  a0 : a > 0;  a1 : P u = a ^ 2;  a2 : 0 ≤ pG (st u).1;  a3 : pG (st u).1 ≤ a;  b : ℝ
  --> b0 : b > 0;  b1 : P v = b ^ 2;  b2 : 0 ≤ pG (st v).1;  b3 : pG (st v).1 ≤ b
  have d := dis u v; rw [a1,b1,e] at d
  --> d : 2 - 2 * d4 (st u) (st v) = a ^ 2 * b ^ 2 * r ^ 2
  have h := bH (x := a*b*r) (by positivity)
  --> h : a * b * r * pH (1 - (a * b * r) ^ 2 / 2) ≤ 1
  rw [show 1-(a*b*r)^2/2 = d4 (st u) (st v) by linarith, ← le_div_iff₀' (by positivity)] at h
  --> h : pH (d4 (st u) (st v)) ≤ 1 / (a * b * r)
  calc _ ≤ pG (st u).1*(pG (st v).1*(1/(a*b*r))) := by gcongr
    _ ≤ a*(b*(1/(a*b*r))) := by gcongr
    _ = _ := by field_simp
lemma tb (u) : pT (st u).1 ≤ d3 u u := by
  have := le_of_mul_le_mul_left ((bT (P u)).trans (Pe u).ge) (Pp u)
  --> this : pT (P u - 1) + 1 ≤ 1 + d3 u u
  simp only [st]; /-> ⊢ pT (P u - 1) ≤ d3 u u -/ linarith
theorem lower (H : Lo.Facts) : lBound ≤ Sy.groundEnergy := by
  refine bar ((range 2).sigma fun m => range (pSz (lB 0 1 m))) (·.1) (fun q => lEx 1 q.1 q.2 0) (fun q => lEx 1 q.1 q.2 1) (fun q => lEx 1 q.1 q.2 5) (fun q => lF q.1 q.2) mKap _ fun x hx => ?_
  --> x : QM.Config 12;  hx : ∀ (i j : Fin 12), i ≠ j → x i ≠ x j  ⊢ (long)
  refine H.2.2.2.2.2.2.2.2.2.2.1.trans ?_
  simp only [sum_sigma]
  set y := Y mKap x
  change _ ≤ _+_*∑ i, (∑ j ∈ univ.erase i, Dv (y i) (y j)-∑ k, (∑ j ∈ univ.erase i, Fv (y i) (y j) k)^2)
  --> ⊢ mKap ^ 2 * (lE - lRes / 6) ≤ Sy.potential x + mKap ^ 2 / 2 * ∑ i, (∑ j ∈ univ.erase i, Dv (y i) (y j) - ∑ k, (∑ j ∈ univ.erase i, Fv (y i) (y j) k) ^ 2)
  have k0 := kp
  --> k0 : 0 < mKap
  have c11 (i : Fin 12) (c : ℝ) : ∑ _ ∈ univ.erase i, c = 11*c := by rw [sum_const]; /-> ⊢ #(univ.erase i) • c = 11 * c -/ simp
  --> c11 : ∀ (i : Fin 12) (c : ℝ), ∑ x ∈ univ.erase i, c = 11 * c
  have A := Tl fun i j k _ => rs H (y i) (y j) (y k)
  --> A : (Tr fun i j k => -lRes) ≤ Tr fun i j k => ff (y i) (y j) (y k) + ff (y i) (y k) (y j) + (ff (y k) (y j) (y i) + ff (y k) (y i) (y j)) + (ff (y j) (y i) (y k) + ff (y j) (y k) (y i))
  simp only [Ta, Tc, c11] at A
  --> A : 10 * ∑ x, 11 * -lRes ≤ ((Tr fun i j k => ff (y i) (y j) (y k)) + Tr fun i j k => ff (y i) (y k) (y j)) + ((Tr fun i j k => ff (y k) (y j) (y i)) + Tr fun i j k => ff (y k) (y i) (y j)) + ((Tr fun i j k => ff (y j) (y i) (y k)) + Tr fun i j k => ff (y j) (y k) (y i))
  have a1 := T1 fun i j k => ff (y i) (y j) (y k)
  --> a1 : (Tr fun i j k => ff (y i) (y k) (y j)) = Tr fun i j k => ff (y i) (y j) (y k)
  have a2 := T2 fun i j k => ff (y i) (y j) (y k)
  --> a2 : (Tr fun i j k => ff (y j) (y i) (y k)) = Tr fun i j k => ff (y i) (y j) (y k)
  have a3 := T1 fun i j k => ff (y j) (y i) (y k)
  --> a3 : (Tr fun i j k => ff (y k) (y i) (y j)) = Tr fun i j k => ff (y j) (y i) (y k)
  have a4 := T2 fun i j k => ff (y i) (y k) (y j)
  --> a4 : (Tr fun i j k => ff (y j) (y k) (y i)) = Tr fun i j k => ff (y i) (y k) (y j)
  have a5 := T1 fun i j k => ff (y j) (y k) (y i)
  --> a5 : (Tr fun i j k => ff (y k) (y j) (y i)) = Tr fun i j k => ff (y j) (y k) (y i)
  have B := Tl (f := fun i j k => ff (y i) (y j) (y k)+1320*KK (y i) (y j) (y k))
    (g := fun i j _ => (mKap^2)⁻¹*(66*‖x i-x j‖⁻¹+12*(0.023^2/2*∑ k, x i k^2))+66*Dv (y i) (y j)-132*KK (y i) (y j) (y j)-lE) fun i j k n => by
      --> i j k : Fin 12;  n : i ≠ j
      --> ⊢ ff (y i) (y j) (y k) + 1320 * KK (y i) (y j) (y k) ≤ (mKap ^ 2)⁻¹ * (66 * ‖x i - x j‖⁻¹ + 12 * (23e-3 ^ 2 / 2 * ∑ k, (x i).ofLp k ^ 2)) + 66 * Dv (y i) (y j) - 132 * KK (y i) (y j) (y j) - lE
      have p : 0<‖x i-x j‖ := norm_pos_iff.2 (sub_ne_zero.2 (hx i j n))
      have a := mul_le_mul_of_nonneg_left (cb (y i) (y j) (mul_pos k0 p) (by
        --> ⊢ d3 (y i - y j) (y i - y j) = (mKap * ‖x i - x j‖) ^ 2
        rw [mul_pow, EuclideanSpace.norm_sq_eq]; simp [d3, y, Y, Fin.sum_univ_three]; ring)) (by positivity : 0 ≤ 66/mKap)
      --> a : 66 / mKap * (pG (st (y i)).1 * (pG (st (y j)).1 * pH (d4 (st (y i)) (st (y j))))) ≤ 66 / mKap * (mKap * ‖x i - x j‖)⁻¹
      have b := mul_le_mul_of_nonneg_left (tb (y i)) (by positivity : 0 ≤ 6*0.023^2/mKap^4)
      --> b : 6 * 23e-3 ^ 2 / mKap ^ 4 * pT (st (y i)).1 ≤ 6 * 23e-3 ^ 2 / mKap ^ 4 * d3 (y i) (y i)
      have c : 66/mKap*(mKap*‖x i-x j‖)⁻¹+6*0.023^2/mKap^4*d3 (y i) (y i) = (mKap^2)⁻¹*(66*‖x i-x j‖⁻¹+12*(0.023^2/2*∑ k, x i k^2)) := by
        simp only [d3, y, Y, Fin.sum_univ_three]; field_simp; /-> ⊢ (66 + ‖x i - x j‖ * 6 * 23e-3 ^ 2 * ((x i).ofLp 0 ^ 2 + (x i).ofLp 1 ^ 2 + (x i).ofLp 2 ^ 2)) * 2 = 66 * 2 + ‖x i - x j‖ * 23e-3 ^ 2 * ((x i).ofLp 0 ^ 2 + (x i).ofLp 1 ^ 2 + (x i).ofLp 2 ^ 2) * 12 -/ ring
      simp only [ff, vt H]; linarith [vs H (y i) (y j) (y k)]
  --> B : (Tr fun i j k => ff (y i) (y j) (y k) + 1320 * KK (y i) (y j) (y k)) ≤ Tr fun i j x_1 => (mKap ^ 2)⁻¹ * (66 * ‖x i - x j‖⁻¹ + 12 * (23e-3 ^ 2 / 2 * ∑ k, (x i).ofLp k ^ 2)) + 66 * Dv (y i) (y j) - 132 * KK (y i) (y j) (y j) - lE
  rw [Ta, Tc] at B
  --> B : ((Tr fun i j k => ff (y i) (y j) (y k)) + Tr fun i j k => 1320 * KK (y i) (y j) (y k)) ≤ 10 * ∑ i, ∑ j ∈ univ.erase i, (… - lE)
  have C := sum_le_sum fun i (_ : i ∈ univ) => kk H (y i) (univ.erase i) y
  --> C : ∑ i, (∑ c, (∑ j ∈ univ.erase i, Fv (y i) (y j) c) ^ 2) / 2 ≤ ∑ i, ∑ j ∈ univ.erase i, ∑ k ∈ univ.erase i, KK (y i) (y j) (y k)
  have D : Tr (fun i j k => 1320*KK (y i) (y j) (y k)) = 1320*∑ i, ∑ j ∈ univ.erase i, (∑ k ∈ univ.erase i, KK (y i) (y j) (y k)-KK (y i) (y j) (y j)) := by
    simp only [Tr, ← mul_sum]
    --> ⊢ 1320 * ∑ i, ∑ i_1 ∈ univ.erase i, ∑ i_2 ∈ (univ.erase i).erase i_1, KK (y i) (y i_1) (y i_2) = …
    exact congrArg _ (sum_congr rfl fun i _ => sum_congr rfl fun j h => sum_erase_eq_sub h)
  have V : ∑ i, ∑ j ∈ univ.erase i, ‖x i-x j‖⁻¹ = 2*∑ i, ∑ j ∈ Iio i, ‖x i-x j‖⁻¹ := by
    simpa using Sy_half (fun i j => ‖x i-x j‖⁻¹) fun i j => by rw [norm_sub_rev]
  rw [← le_inv_mul_iff₀ (by positivity), mul_add, show ∀ t : ℝ, (mKap^2)⁻¹*(mKap^2/2*t) = t/2 from fun t => by field_simp, Sy_pot]
  --> ⊢ lE - lRes / 6 ≤ (mKap ^ 2)⁻¹ * (0 + ∑ i, 23e-3 ^ 2 / 2 * ∑ k, (x i).ofLp k ^ 2 + ∑ i, ∑ j < i, ‖x i - x j‖⁻¹) + (∑ i, …) / 2
  simp only [sum_add_distrib, sum_sub_distrib, ← mul_sum, ← sum_div, c11, V] at B C D ⊢
  --> B : … ≤ 10 * ((mKap ^ 2)⁻¹ * (66 * (2 * ∑ i, ∑ j < i, ‖x i - x j‖⁻¹) + 11 * (12 * (23e-3 ^ 2 / 2 * ∑ i, ∑ x_1, (x i).ofLp x_1 ^ 2))) + 66 * ∑ i, ∑ i_1 ∈ univ.erase i, Dv (y i) (y i_1) - 132 * ∑ i, ∑ i_1 ∈ univ.erase i, KK (y i) (y i_1) (y i_1) - 11 * ∑ x, lE)
  --> C : (∑ i, ∑ c, …) / 2 ≤ …
  --> D : … = 1320 * (∑ x, ∑ x_1 ∈ univ.erase x, ∑ k ∈ univ.erase x, KK (y x) (y x_1) (y k) - ∑ x, ∑ x_1 ∈ univ.erase x, KK (y x) (y x_1) (y x_1))
  --> ⊢ lE - lRes / 6 ≤ (mKap ^ 2)⁻¹ * (0 + 23e-3 ^ 2 / 2 * ∑ i, ∑ x_1, (x i).ofLp x_1 ^ 2 + ∑ i, ∑ j < i, ‖x i - x j‖⁻¹) + (∑ x, ∑ j ∈ univ.erase x, Dv (y x) (y j) - ∑ x, ∑ k, (∑ j ∈ univ.erase x, Fv (y x) (y j) k) ^ 2) / 2
  simp only [sum_const, card_univ, Fintype.card_fin, nsmul_eq_mul, Nat.cast_ofNat] at A B
  --> A : 10 * (12 * (11 * -lRes)) ≤ …;  B : … ≤ 10 * (… - 11 * (12 * lE))
  linarith
end LB
end
end

-- Module Up
def Up.Facts : Prop :=
  (∀ «g» : ℕ, «g» < (96 : ℕ) → (∀ «h» : ℕ, «h» < (96 : ℕ) → (((Numerics.«uMul» «g» «h») < (96 : ℕ)) ∧ ((∀ «f» : ℕ, «f» < (96 : ℕ) → (((Numerics.«uMul» «g» «h») ≠ (Numerics.«uMul» «g» «f»)) ∨ («h» = «f»))) ∧ ((∀ «i» : ℕ, «i» < (12 : ℕ) → ((Numerics.«uFl» (Numerics.«uMul» «g» … (the rest restates the numerics in Lean)
section
namespace QM.Inverse
open Matrix
theorem invariant2 {N : ℕ} {A : ℕ → ℕ → ℝ} (hA : ∀ k < N, eliminate A k k k ≠ 0) (k : ℕ) (hk : k ≤ N) :
    square N (eliminate A k) * join k (square N A) 1 = join k 1 (square N A) ∧
      (join k (square N A) 1).det = ∏ l ∈ Finset.range k, eliminate A l l l := …  -- left out, as it's much like another proof

end QM.Inverse
end

-- Module Up1
section
noncomputable section
namespace UB
open QM Numerics Finset Real
variable {a b c d : ℝ} {A B C D : Space}
def d2 (A B : Space) : ℝ := ∑ k, (A k - B k)^2
def pc (a : ℝ) (A : Space) (b : ℝ) (B : Space) (k : Fin 3) := (a*A k+b*B k)*(1/(a+b))
lemma ov_eq : uOv a b (d2 A B) = ∏ k, exp (-(a*b/(a+b))*(A k-B k)^2) * √(π/(a+b)) := by
  simp only [uOv, d2, Fin.sum_univ_three, Fin.prod_univ_three, mul_add, exp_add]; /-> ⊢ √(π / (a + b)) ^ 3 * (rexp (-(a * b / (a + b)) * (A.ofLp 0 - B.ofLp 0) ^ 2) * rexp (-(a * b / (a + b)) * (A.ofLp 1 - B.ofLp 1) ^ 2) * rexp (-(a * b / (a + b)) * (A.ofLp 2 - B.ofLp 2) ^ 2)) = rexp (-(a * b / (a + b)) * (A.ofLp 0 - B.ofLp 0) ^ 2) * √(π / (a + b)) * (rexp (-(a * b / (a + b)) * (A.ofLp 1 - B.ofLp 1) ^ 2) * √(π / (a + b))) * (rexp (-(a * b / (a + b)) * (A.ofLp 2 - B.ofLp 2) ^ 2) * √(π / (a + b))) -/ ring
lemma e0 (h u v) : qm_expansion 0 0 0 h u v = 1 := by rw [qm_expansion]; simp
lemma ez {i j t} (h u v) (k : i+j<t) : qm_expansion i j t h u v = 0 := by rw [qm_expansion]; /-> ⊢ (if i + j < t then 0 else if i > 0 then (if t = 0 then 0 else h * qm_expansion (i - 1) j (t - 1) h u v) + u * qm_expansion (i - 1) j t h u v + ↑(t + 1) * qm_expansion (i - 1) j (t + 1) h u v else if j > 0 then (if t = 0 then 0 else h * qm_expansion i (j - 1) (t - 1) h u v) + v * qm_expansion i (j - 1) t h u v + ↑(t + 1) * qm_expansion i (j - 1) (t + 1) h u v else 1) = 0 -/ simp [k]
lemma e1 (h u v) : qm_expansion 0 1 0 h u v = v := by rw [qm_expansion]; /-> ⊢ (if 0 + 1 < 0 then 0 else if 0 > 0 then (if 0 = 0 then 0 else h * qm_expansion (0 - 1) 1 (0 - 1) h u v) + u * qm_expansion (0 - 1) 1 0 h u v + ↑(0 + 1) * qm_expansion (0 - 1) 1 (0 + 1) h u v else if 1 > 0 then (if 0 = 0 then 0 else h * qm_expansion 0 (1 - 1) (0 - 1) h u v) + v * qm_expansion 0 (1 - 1) 0 h u v + ↑(0 + 1) * qm_expansion 0 (1 - 1) (0 + 1) h u v else 1) = v -/ simp [e0, ez]
lemma e2 (h u v) : qm_expansion 0 1 1 h u v = h := by rw [qm_expansion]; /-> ⊢ (if 0 + 1 < 1 then 0 else if 0 > 0 then (if 1 = 0 then 0 else h * qm_expansion (0 - 1) 1 (1 - 1) h u v) + u * qm_expansion (0 - 1) 1 1 h u v + ↑(1 + 1) * qm_expansion (0 - 1) 1 (1 + 1) h u v else if 1 > 0 then (if 1 = 0 then 0 else h * qm_expansion 0 (1 - 1) (1 - 1) h u v) + v * qm_expansion 0 (1 - 1) 1 h u v + ↑(1 + 1) * qm_expansion 0 (1 - 1) (1 + 1) h u v else 1) = h -/ simp [e0, ez]
lemma e3 (h u v) : qm_expansion 1 1 0 h u v = u*v+h := by rw [qm_expansion]; /-> ⊢ (if 1 + 1 < 0 then 0 else if 1 > 0 then (if 0 = 0 then 0 else h * qm_expansion (1 - 1) 1 (0 - 1) h u v) + u * qm_expansion (1 - 1) 1 0 h u v + ↑(0 + 1) * qm_expansion (1 - 1) 1 (0 + 1) h u v else if 1 > 0 then (if 0 = 0 then 0 else h * qm_expansion 1 (1 - 1) (0 - 1) h u v) + v * qm_expansion 1 (1 - 1) 0 h u v + ↑(0 + 1) * qm_expansion 1 (1 - 1) (0 + 1) h u v else 1) = u * v + h -/ simp [e1, e2]
lemma e4 (h u v) : qm_expansion 0 2 0 h u v = v*v+h := by rw [qm_expansion]; /-> ⊢ (if 0 + 2 < 0 then 0 else if 0 > 0 then (if 0 = 0 then 0 else h * qm_expansion (0 - 1) 2 (0 - 1) h u v) + u * qm_expansion (0 - 1) 2 0 h u v + ↑(0 + 1) * qm_expansion (0 - 1) 2 (0 + 1) h u v else if 2 > 0 then (if 0 = 0 then 0 else h * qm_expansion 0 (2 - 1) (0 - 1) h u v) + v * qm_expansion 0 (2 - 1) 0 h u v + ↑(0 + 1) * qm_expansion 0 (2 - 1) (0 + 1) h u v else 1) = v * v + h -/ simp [e1, e2]
lemma ov (h : 0 < a+b) : ∫ x, gto a A 0 x * gto b B 0 x = uOv a b (d2 A B) := by
  rw [gto_overlap h, ov_eq]; /-> ⊢ ∏ k, qm_overlap a (A.ofLp k) (0 k) b (B.ofLp k) (0 k) = ∏ k, rexp (-(a * b / (a + b)) * (A.ofLp k - B.ofLp k) ^ 2) * √(π / (a + b)) -/ simp [qm_overlap, qm_product, e0]
def hh (a A b B) := uRat a b (d2 A B) + 0.023^2/2*(3/2*(1/(a+b)) + ∑ k, pc a A b B k ^2)
lemma mom (h : 0 < a+b) (k) : ∫ x : Space, x k^2 * (gto a A 0 x * gto b B 0 x) = uOv a b (d2 A B) * (1/(a+b)/2+pc a A b B k^2) := by
  have := gto_triple (a:=a) (b:=b) (c:=0) (A:=A) (B:=B) (C:=0) (l:=0) (m:=0) (n:=fun j => if j=k then 2 else 0) (by linarith)
  --> this : ∫ (x : Space), gto 0 0 (fun j => if j = k then 2 else 0) x * (gto a A 0 x * gto b B 0 x) = ∏ k_1, qm_triple a (A.ofLp k_1) (0 k_1) b (B.ofLp k_1) (0 k_1) 0 (WithLp.ofLp 0 k_1) (if k_1 = k then 2 else 0)
  have e (x) : gto 0 0 (fun j => if j=k then 2 else 0) x = x k^2 := by simp [gto]
  simp only [e] at this
  --> this : ∫ (x : Space), x.ofLp k ^ 2 * (gto a A 0 x * gto b B 0 x) = ∏ x, qm_triple a (A.ofLp x) (0 x) b (B.ofLp x) (0 x) 0 (WithLp.ofLp 0 x) (if x = k then 2 else 0)
  rw [this, ov_eq, ← Fintype.prod_ite_eq' k (fun k => (1/(a+b)/2+pc a A b B k^2)), ← prod_mul_distrib]
  --> ⊢ ∏ x, qm_triple a (A.ofLp x) (0 x) b (B.ofLp x) (0 x) 0 (WithLp.ofLp 0 x) (if x = k then 2 else 0) = ∏ x, rexp (-(a * b / (a + b)) * (A.ofLp x - B.ofLp x) ^ 2) * √(π / (a + b)) * if x = k then 1 / (a + b) / 2 + pc a A b B x ^ 2 else 1
  refine prod_congr rfl fun j _ => ?_
  --> j : Fin 3;  x✝ : j ∈ univ
  --> ⊢ qm_triple a (A.ofLp j) (0 j) b (B.ofLp j) (0 j) 0 (WithLp.ofLp 0 j) (if j = k then 2 else 0) = rexp (-(a * b / (a + b)) * (A.ofLp j - B.ofLp j) ^ 2) * √(π / (a + b)) * if j = k then 1 / (a + b) / 2 + pc a A b B j ^ 2 else 1
  split_ifs <;> simp [qm_triple, sum_range_succ, e0, e1, e4, pc] <;> field_simp <;> first | (left; trivial) | ring
lemma one (ha : 0<a) (hb : 0<b) : form₁ (fun y => 0.023^2/2 * ∑ k, y k^2) (gto a A 0) (gto b B 0) = uOv a b (d2 A B) * hh a A b B := by
  have h : 0<a+b := by positivity
  have t1 : Trial (gto a A 0) := by fun_prop (disch := assumption)
  have t2 : Trial (gto b B 0) := by fun_prop (disch := assumption)
  have k (k) : ∫ x, pd (unit k) (gto a A 0) x * pd (unit k) (gto b B 0) x = uOv a b (d2 A B) * (2*(a*b/(a+b))*(1-2*(a*b/(a+b))*(A k-B k)^2)) := by
    rw [gto_slopes h, ov_eq, ← Fintype.prod_ite_eq' k (fun k => (2*(a*b/(a+b))*(1-2*(a*b/(a+b))*(A k-B k)^2))), ← prod_mul_distrib]
    --> ⊢ (∏ j, if j = k then qm_slopes a (A.ofLp j) (0 j) b (B.ofLp j) (0 j) else qm_overlap a (A.ofLp j) (0 j) b (B.ofLp j) (0 j)) = ∏ x, rexp (-(a * b / (a + b)) * (A.ofLp x - B.ofLp x) ^ 2) * √(π / (a + b)) * if x = k then 2 * (a * b / (a + b)) * (1 - 2 * (a * b / (a + b)) * (A.ofLp x - B.ofLp x) ^ 2) else 1
    refine prod_congr rfl fun j _ => ?_
    --> j : Fin 3;  x✝ : j ∈ univ
    --> ⊢ (if j = k then … else …) = rexp (-(a * b / (a + b)) * (A.ofLp j - B.ofLp j) ^ 2) * √(π / (a + b)) * if j = k then 2 * (a * b / (a + b)) * (1 - 2 * (a * b / (a + b)) * (A.ofLp j - B.ofLp j) ^ 2) else 1
    split_ifs <;> simp [qm_slopes, qm_overlap, qm_product, e0, e3]
    --> h✝ : j = k
    --> ⊢ 2 * a * (2 * b * (rexp (-(a * b / (a + b) * (A.ofLp j - B.ofLp j) ^ 2)) * (b * (B.ofLp j - A.ofLp j) / (a + b) * (a * (A.ofLp j - B.ofLp j) / (a + b)) + (a + b)⁻¹ * 2⁻¹) * √(π / (a + b)))) = rexp (-(a * b / (a + b) * (A.ofLp j - B.ofLp j) ^ 2)) * √(π / (a + b)) * (2 * (a * b / (a + b)) * …)
    field_simp; /-> ⊢ 2 * a * b * (A.ofLp j - B.ofLp j) * (B.ofLp j - A.ofLp j) + (a + b) = a + b - 2 * a * b * (A.ofLp j - B.ofLp j) ^ 2 -/ ring
  rw [form₁_eq (by fun_prop) t1 t2]
  --> ⊢ ∑ k, (∫ (x : Space), pd (unit k) (gto a A 0) x * pd (unit k) (gto b B 0) x) / 2 + ∫ (x : Space), (23e-3 ^ 2 / 2 * ∑ k, x.ofLp k ^ 2) * (gto a A 0 x * gto b B 0 x) = uOv a b (d2 A B) * hh a A b B
  simp only [mul_assoc (0.023^2/2 : ℝ), sum_mul, integral_const_mul]
  --> ⊢ … + 23e-3 ^ 2 / 2 * ∫ (a_1 : Space), ∑ i, a_1.ofLp i ^ 2 * (gto a A 0 a_1 * gto b B 0 a_1) = uOv a b (d2 A B) * hh a A b B
  rw [integral_finsetSum _ (fun i _ => by fun_prop (disch := assumption))]
  --> ⊢ … + 23e-3 ^ 2 / 2 * ∑ i, ∫ (a_1 : Space), … = uOv a b (d2 A B) * hh a A b B
  simp only [k, mom h]
  --> ⊢ ∑ x, uOv a b (d2 A B) * (2 * (a * b / (a + b)) * (1 - 2 * (a * b / (a + b)) * (A.ofLp x - B.ofLp x) ^ 2)) / 2 + 23e-3 ^ 2 / 2 * ∑ x, uOv a b (d2 A B) * (1 / (a + b) / 2 + pc a A b B x ^ 2) = uOv a b (d2 A B) * hh a A b B
  generalize uOv a b _ = o
  --> o : ℝ  ⊢ ∑ x, o * … / 2 + 23e-3 ^ 2 / 2 * ∑ x, o * … = o * hh a A b B
  simp only [hh, uRat, d2, Fin.sum_univ_three]; ring
lemma co {q r : ℝ} (hq : 0<q) : uCo q r = 2/√(π*q) * boys 0 (r/q) := by
  unfold uCo; split_ifs with h
  --> h : 1e-6 < r  ⊢ erf √(r / q) / √r = 2 / √(π * q) * boys 0 (r / q)
  · have hr : 0<r := by linarith
    rw [sqrt_div hr.le, div_eq_inv_mul (√r), ← softCoulomb_eq_erf _ (by positivity), softCoulomb_eq_boys, inv_pow, sq_sqrt hq.le, sq_sqrt hr.le, sqrt_mul pi_pos.le]
    --> ⊢ 2 * (√q)⁻¹ / √π * boys 0 (q⁻¹ * r) = 2 / (√π * √q) * boys 0 (r / q)
    field_simp
  --> h : ¬1e-6 < r  ⊢ 2 / √(π * q) * boys 0 (r / q) = 2 / √(π * q) * boys 0 (r / q)
  · rfl
def gg (a A b B c C d D) := uCo (1/(a+b)+1/(c+d)) (∑ k, (pc a A b B k - pc c C d D k)^2)
lemma two (h : 0<a+b) (k : 0<c+d) : ∫ y, ∫ z, (gto a A 0 * gto b B 0) y * (gto c C 0 * gto d D 0) z * ‖y-z‖⁻¹ = uOv a b (d2 A B) * uOv c d (d2 C D) * gg a A b B c C d D := by
  simp only [Pi.mul_apply, ← div_eq_mul_inv]
  --> ⊢ ∫ (y : Space) (z : Space), gto a A 0 y * gto b B 0 y * (gto c C 0 z * gto d D 0 z) / ‖y - z‖ = …
  rw [gto_repulsion h k, gg, co (by positivity), ov_eq, ov_eq]
  have z : (![0,0,0] + ![0,0,0] : Fin 3 → ℕ) = ![0,0,0] := by decide
  simp only [hermiteSum, Pi.zero_apply, zero_add, sum_range_one, z, hermiteCoulomb_zero, qm_product, e0, Fin.prod_univ_three, Fin.sum_univ_three, pc, productCentre, PiLp.sub_apply, mul_one_div, Matrix.cons_val, pow_zero]
  generalize a+b = p at *
  --> p : ℝ;  h : 0 < p  ⊢ (long)
  generalize c+d = q at *
  --> q : ℝ;  k : 0 < q  ⊢ (long)
  rw [show 1/p+1/q = (p+q)/(p*q) by field_simp; ring, div_div_eq_mul_div, mul_div_assoc _ (p*q), mul_comm _ (p*q/(p+q))]
  have : 2*π^2*√(π/(p+q))/(p*q) = √(π/p)^2*√(π/q)^2*(√(π/p)*√(π/q)*(2/√(π*((p+q)/(p*q))))) := by
    rw [sq_sqrt (by positivity), sq_sqrt (by positivity)]
    --> ⊢ … = π / p * (π / q) * …
    simp (disch := positivity) only [sqrt_div, sqrt_mul]
    --> ⊢ 2 * π ^ 2 * (√π / √(p + q)) / (p * q) = π / p * (π / q) * (√π / √p * (√π / √q) * (2 / (√π * (√(p + q) / (√p * √q)))))
    field_simp
  rw [this]; ring
abbrev Pa := Fin 12 → ℝ × Space
abbrev Ma := Matrix (Fin 12) (Fin 12) ℝ
def sl (p : Pa) := slater 6 fun i => gto (p i).1 (p i).2 0
def Pos (p : Pa) := ∀ i, 0 < (p i).1
lemma tr {p} (h : Pos p) (i) : Trial (gto (p i).1 (p i).2 0) := by have := h i; /-> this : 0 < (p i).1 -/ fun_prop (disch := assumption)
def Sm (p q : Pa) : Ma := .of fun i k => sameSpin 6 i k * uOv (p i).1 (q k).1 (d2 (p i).2 (q k).2)
def t1 (p q : Pa) (t : Ma) (i k) := Sm p q i k * hh (p i).1 (p i).2 (q k).1 (q k).2 * t k i
def t2 (p q : Pa) (t : Ma) (i j k l) := Sm p q i k * Sm p q j l * gg (p i).1 (p i).2 (q k).1 (q k).2 (p j).1 (p j).2 (q l).1 (q l).2 * (t k i * t l j - t k j * t l i)
def vl (p q : Pa) (t : Ma) := (Sm p q).det * (-uE + ∑ i, ∑ k, t1 p q t i k + (∑ i, ∑ j, ∑ k, ∑ l, t2 p q t i j k l)/2)
def BB (f g : Config 12 → ℝ) := form Sy f g - uE * ∫ x, f x * g x
lemma BB_eq {p q t} (hp : Pos p) (hq : Pos q) (h : Sm p q * t = 1) : BB (sl p) (sl q) = vl p q t := by
  have e := elements_form (S := Sy) (c := 0) (v := fun y => 0.023^2/2 * ∑ k, y k^2) (w := fun y z => ‖y-z‖⁻¹) (fun _ => rfl)
    { eq := Sy_pot, symm := fun y z => by rw [norm_sub_rev] }
  --> e : Elements (form Sy) 0 (form₁ fun y => 23e-3 ^ 2 / 2 * ∑ k, y.ofLp k ^ 2) fun ρ σ => ∫ (y : Space) (z : Space), ρ y * σ z * ‖y - z‖⁻¹
  have P i k := add_pos (hp i) (hq k)
  --> P : ∀ (i k : Fin 12), 0 < (p i).1 + (q k).1
  have s (i k) : Sm p q i k = sameSpin 6 i k * ∫ y, gto (p i).1 (p i).2 0 y * gto (q k).1 (q k).2 0 y := by rw [ov (P i k)]; /-> ⊢ Sm p q i k = sameSpin 6 i k * uOv (p i).1 (q k).1 (d2 (p i).2 (q k).2) -/ rfl
  rw [BB, sl, sl, e.lowdin_inverse (tr hp) (tr hq) s h, elements_overlap.lowdin_inverse (tr hp) (tr hq) s h]
  simp only [one (hp _) (hq _), two (P _ _) (P _ _), Pi.zero_apply, mul_zero, zero_mul, sum_const_zero]
  have (d x y u v : ℝ) (h : x=u) (k : y=v) : d*(0+x+y/2)-uE*(d*(1+0+0/2)) = d*(-uE+u+v/2) := by subst h k; /-> h : Sm p q * t = 1  ⊢ d * (0 + x + y / 2) - uE * (d * (1 + 0 + 0 / 2)) = d * (-uE + x + y / 2) -/ ring
  apply this
  --> ⊢ ∑ x, ∑ x_1, sameSpin 6 x x_1 * (uOv (p x).1 (q x_1).1 (d2 (p x).2 (q x_1).2) * hh (p x).1 (p x).2 (q x_1).1 (q x_1).2) * t x_1 x = ∑ i, ∑ k, t1 p q t i k
  · simp only [t1, Sm, Matrix.of_apply, mul_assoc]
  --> ⊢ ∑ x, ∑ x_1, ∑ x_2, ∑ x_3, sameSpin 6 x x_1 * sameSpin 6 x_2 x_3 * (uOv (p x).1 (q x_1).1 (d2 (p x).2 (q x_1).2) * uOv (p x_2).1 (q x_3).1 (d2 (p x_2).2 (q x_3).2) * gg (p x).1 (p x).2 (q x_1).1 (q x_1).2 (p x_2).1 (p x_2).2 (q x_3).1 (q x_3).2) * (t x_1 x * t x_3 x_2 - t x_1 x_2 * t x_3 x) = ∑ i, ∑ j, ∑ k, ∑ l, t2 p q t i j k l
  · refine sum_congr rfl fun i _ => ?_
    --> i : Fin 12;  x✝ : i ∈ univ
    --> ⊢ ∑ x, ∑ x_1, ∑ x_2, sameSpin 6 i x * sameSpin 6 x_1 x_2 * (uOv (p i).1 (q x).1 (d2 (p i).2 (q x).2) * uOv (p x_1).1 (q x_2).1 (d2 (p x_1).2 (q x_2).2) * gg (p i).1 (p i).2 (q x).1 (q x).2 (p x_1).1 (p x_1).2 (q x_2).1 (q x_2).2) * (t x i * t x_2 x_1 - t x x_1 * t x_2 i) = ∑ j, ∑ k, ∑ l, t2 p q t i j k l
    rw [sum_comm]
    --> ⊢ ∑ y, ∑ x, ∑ x_1, sameSpin 6 i x * sameSpin 6 y x_1 * (… * uOv (p y).1 (q x_1).1 (d2 (p y).2 (q x_1).2) * gg (p i).1 (p i).2 (q x).1 (q x).2 (p y).1 (p y).2 (q x_1).1 (q x_1).2) * (t x i * t x_1 y - t x y * t x_1 i) = ∑ j, ∑ k, ∑ l, t2 p q t i j k l
    refine sum_congr rfl fun j _ => sum_congr rfl fun k _ => sum_congr rfl fun l _ => ?_
    --> j : Fin 12;  x✝² : j ∈ univ;  k : Fin 12;  x✝¹ : k ∈ univ;  l : Fin 12;  x✝ : l ∈ univ
    --> ⊢ sameSpin 6 i k * sameSpin 6 j l * (uOv (p i).1 (q k).1 (d2 (p i).2 (q k).2) * uOv (p j).1 (q l).1 (d2 (p j).2 (q l).2) * gg (p i).1 (p i).2 (q k).1 (q k).2 (p j).1 (p j).2 (q l).1 (q l).2) * (t k i * t l j - t k j * t l i) = t2 p q t i j k l
    simp only [t2, Sm, Matrix.of_apply]; /-> ⊢ … = sameSpin 6 i k * uOv (p i).1 (q k).1 (d2 (p i).2 (q k).2) * (sameSpin 6 j l * uOv (p j).1 (q l).1 (d2 (p j).2 (q l).2)) * gg (p i).1 (p i).2 (q k).1 (q k).2 (p j).1 (p j).2 (q l).1 (q l).2 * (t k i * t l j - t k j * t l i) -/ ring
def pm (g : ℕ) (k : Fin 3) : Fin 3 := ⟨uPm g k, Nat.mod_lt _ (by omega)⟩
def fl (g : ℕ) (k : Fin 12) : Fin 12 := ⟨uFl g k, Nat.mod_lt _ (by omega)⟩
def ro (g : ℕ) (A : Space) : Space := .toLp 2 fun k => (-1)^uSg g k * A (pm g k)
def act (g : ℕ) (p : Pa) : Pa := fun i => ((p (fl g i)).1, ro g (p (fl g i)).2)
lemma rs {g} (hg : g<96) (f u : Fin 3 → ℝ) (h : ∀ k, f k = (-1)^uSg g k * u (pm g k)) : ∑ k, f k^2 = ∑ k, u k^2 := by
  have : ∀ g<96, ∀ i j, pm g i = pm g j → i=j := by decide +kernel
  refine Fintype.sum_bijective (pm g) (Finite.injective_iff_bijective.1 (this g hg)) _ _ fun k => ?_
  --> k : Fin 3  ⊢ f k ^ 2 = u (pm g k) ^ 2
  rw [h, mul_pow, pow_right_comm]; /-> ⊢ ((-1) ^ 2) ^ uSg g ↑k * u (pm g k) ^ 2 = u (pm g k) ^ 2 -/ simp
lemma BB_act {p q t g} (hg : g<96) (hp : Pos p) (hq : Pos q) (h : Sm p q * t = 1) : BB (sl (act g p)) (sl (act g q)) = vl p q t := by
  have bi : (fl g).Bijective := Finite.injective_iff_bijective.1 fun i j h => by
    --> i j : Fin 12;  h : fl g i = fl g j  ⊢ i = j
    simp only [fl, uFl, Fin.ext_iff] at h ⊢; /-> h : (↑i + g / 48 * 6) % 12 = (↑j + g / 48 * 6) % 12  ⊢ ↑i = ↑j -/ omega
  have dd (A B) : d2 (ro g A) (ro g B) = d2 A B := rs hg _ _ fun k => by simp only [ro]; /-> A B : Space;  k : Fin 3  ⊢ (-1) ^ uSg g ↑k * A.ofLp (pm g k) - (-1) ^ uSg g ↑k * B.ofLp (pm g k) = (-1) ^ uSg g ↑k * (A.ofLp (pm g k) - B.ofLp (pm g k)) -/ ring
  have pp (a A b B) : ∑ k, pc a (ro g A) b (ro g B) k^2 = ∑ k, pc a A b B k^2 := rs hg _ _ fun k => by simp only [ro, pc]; /-> a : ℝ;  A : Space;  b : ℝ;  B : Space;  k : Fin 3  ⊢ (a * ((-1) ^ uSg g ↑k * A.ofLp (pm g k)) + b * ((-1) ^ uSg g ↑k * B.ofLp (pm g k))) * (1 / (a + b)) = (-1) ^ uSg g ↑k * ((a * A.ofLp (pm g k) + b * B.ofLp (pm g k)) * (1 / (a + b))) -/ ring
  have g2 (a A b B c C d D) : gg a (ro g A) b (ro g B) c (ro g C) d (ro g D) = gg a A b B c C d D :=
    congrArg _ (rs hg _ _ fun k => by simp only [ro, pc]; ring)
  let e := Equiv.ofBijective _ bi
  have s : Sm (act g p) (act g q) = (Sm p q).submatrix e e := by
    ext i k; simp only [Sm, act, dd, Matrix.submatrix_apply, Matrix.of_apply, e, Equiv.ofBijective_apply]
    --> i k : Fin 12
    --> ⊢ sameSpin 6 i k * uOv (p (fl g i)).1 (q (fl g k)).1 (d2 (p (fl g i)).2 (q (fl g k)).2) = sameSpin 6 (fl g i) (fl g k) * uOv (p (fl g i)).1 (q (fl g k)).1 (d2 (p (fl g i)).2 (q (fl g k)).2)
    congr 1; refine if_congr ?_ rfl rfl
    --> ⊢ (↑i < 6 ↔ ↑k < 6) ↔ (↑(fl g i) < 6 ↔ ↑(fl g k) < 6)
    simp only [fl, uFl]; /-> ⊢ (↑i < 6 ↔ ↑k < 6) ↔ ((↑i + g / 48 * 6) % 12 < 6 ↔ (↑k + g / 48 * 6) % 12 < 6) -/ omega
  rw [BB_eq (p := act g p) (q := act g q) (t := t.submatrix e e) (fun i => hp _) (fun i => hq _) (by rw [s]; simp [h]), vl, vl]
  --> ⊢ Matrix.det (Sm (act g p) (act g q)) * (-uE + ∑ i, ∑ k, t1 (act g p) (act g q) (Matrix.submatrix t ⇑e ⇑e) i k + (∑ i, ∑ j, ∑ k, ∑ l, t2 (act g p) (act g q) (Matrix.submatrix t ⇑e ⇑e) i j k l) / 2) = Matrix.det (Sm p q) * (-uE + ∑ i, ∑ k, t1 p q t i k + (∑ i, ∑ j, ∑ k, ∑ l, t2 p q t i j k l) / 2)
  refine congrArg₂ _ (by rw [s]; simp) (congrArg₂ _ (congrArg _ ?_) (congrArg (·/2) ?_))
  --> ⊢ ∑ i, ∑ k, t1 (act g p) (act g q) (Matrix.submatrix t ⇑e ⇑e) i k = ∑ i, ∑ k, t1 p q t i k
  · iterate 2 refine Fintype.sum_equiv e _ _ fun _ => ?_
    --> x✝¹ x✝ : Fin 12  ⊢ t1 (act g p) (act g q) (Matrix.submatrix t ⇑e ⇑e) x✝¹ x✝ = t1 p q t (e x✝¹) (e x✝)
    simp only [t1, s]; simp only [act, hh, dd, pp]; rfl
  --> ⊢ ∑ i, … = ∑ i, ∑ j, ∑ k, ∑ l, t2 p q t i j k l
  · iterate 4 refine Fintype.sum_equiv e _ _ fun _ => ?_
    --> x✝³ x✝² x✝¹ x✝ : Fin 12
    --> ⊢ t2 (act g p) (act g q) (Matrix.submatrix t ⇑e ⇑e) x✝³ x✝² x✝¹ x✝ = t2 p q t (e x✝³) (e x✝²) (e x✝¹) (e x✝)
    simp only [t2, s]; simp only [act, g2]; rfl
lemma BB_sum (s : Finset ℕ) (c : ℕ → ℝ) (u v : ℕ → Config 12 → ℝ) (hu : ∀ i ∈ s, Trial (u i)) (hv : ∀ i ∈ s, Trial (v i)) :
    BB (fun x => ∑ i ∈ s, c i * u i x) (fun x => ∑ i ∈ s, c i * v i x) = ∑ i ∈ s, ∑ j ∈ s, c i * BB (u i) (v j) * c j := by
  unfold BB
  --> ⊢ (form Sy (fun x => ∑ i ∈ s, c i * u i x) fun x => ∑ i ∈ s, c i * v i x) - uE * ∫ (x : Config 12), (fun x => ∑ i ∈ s, c i * u i x) x * (fun x => ∑ i ∈ s, c i * v i x) x = ∑ i ∈ s, ∑ j ∈ s, c i * (form Sy (u i) (v j) - uE * ∫ (x : Config 12), u i x * v j x) * c j
  rw [form_sum_sum Sy_reg.weight _ _ _ _ hu hv, integral_sum_mul_sum _ _ _ _ fun i hi j hj => by have := hu i hi; have := hv j hj; /-> i : ℕ;  hi : i ∈ s;  j : ℕ;  hj : j ∈ s;  this✝ : Trial (u i);  this : Trial (v j)  ⊢ Integrable (fun x => u i x * v j x) volume -/ fun_prop]
  --> ⊢ ∑ i ∈ s, ∑ j ∈ s, c i * form Sy (u i) (v j) * c j - uE * ∑ i ∈ s, ∑ j ∈ s, (c i * ∫ (x : Config 12), u i x * v j x) * c j = …
  simp only [mul_sum, ← sum_sub_distrib]
  --> ⊢ ∑ x ∈ s, ∑ x_1 ∈ s, (c x * form Sy (u x) (v x_1) * c x_1 - uE * ((c x * ∫ (x_2 : Config 12), u x x_2 * v x_1 x_2) * c x_1)) = …
  exact sum_congr rfl fun _ _ => sum_congr rfl fun _ _ => by ring
end UB
end
end

-- Module Up2
section
noncomputable section
namespace UB
open QM Numerics Finset Real
def pa (a : ℕ) : Pa := fun i => (uA a i, .toLp 2 fun k => uX a i k)
lemma el (a b g) : ∃ (S : ℕ → ℕ → ℝ), square 12 S = Sm (pa a) (act g (pa b)) ∧ ∀ m, uEl a b g m =
    if m = 0 then ∏ k ∈ range 12, eliminate S k k k else (∏ k ∈ range 12, eliminate S k k k) * (-uE + ∑ i, ∑ k, t1 (pa a) (act g (pa b)) (square 12 (eliminate S 12)) i k + ∑ i, ∑ j ∈ Iio i, ∑ k, ∑ l, t2 (pa a) (act g (pa b)) (square 12 (eliminate S 12)) i j k l) := by
  unfold uEl
  extract_lets B Y r S0 S1 S2 S3 S4 S5 S6 S7 S8 S9 S10 S11 S12 dt q P
  --> B : ℕ → ℝ;  Y r S0 S1 S2 S3 S4 S5 S6 S7 S8 S9 S10 S11 S12 : ℕ → ℕ → ℝ;  dt : ℝ;  q : ℕ → ℕ → ℝ
  --> P : ℕ → ℕ → ℕ → ℝ  ⊢ (long)
  have hr (i j : Fin 12) : r i j = d2 (pa a i).2 (act g (pa b) j).2 := sum_range _
  have hs (i j : Fin 12) : Sm (pa a) (act g (pa b)) i j = S0 i j := by
    simp only [Sm, S0, Matrix.of_apply, sameSpin, ite_mul, one_mul, zero_mul, hr]
    --> ⊢ (if ↑i < 6 ↔ ↑j < 6 then uOv (pa a i).1 (act g (pa b) j).1 (d2 (pa a i).2 (act g (pa b) j).2) else 0) = if ↑i / 6 = ↑j / 6 then uOv (uA a ↑i) (B ↑j) (d2 (pa a i).2 (act g (pa b) j).2) else 0
    exact if_congr (by omega) rfl rfl
  have h0 : eliminate S0 0 = S0 := rfl
  have h1 : eliminate S0 1 = S1 := by rw [eliminate, h0]
  have h2 : eliminate S0 2 = S2 := by rw [eliminate, h1]
  have h3 : eliminate S0 3 = S3 := by rw [eliminate, h2]
  have h4 : eliminate S0 4 = S4 := by rw [eliminate, h3]
  have h5 : eliminate S0 5 = S5 := by rw [eliminate, h4]
  have h6 : eliminate S0 6 = S6 := by rw [eliminate, h5]
  have h7 : eliminate S0 7 = S7 := by rw [eliminate, h6]
  have h8 : eliminate S0 8 = S8 := by rw [eliminate, h7]
  have h9 : eliminate S0 9 = S9 := by rw [eliminate, h8]
  have h10 : eliminate S0 10 = S10 := by rw [eliminate, h9]
  have h11 : eliminate S0 11 = S11 := by rw [eliminate, h10]
  have h12 : eliminate S0 12 = S12 := by rw [eliminate, h11]
  refine ⟨S0, Matrix.ext fun i j => (hs i j).symm, fun m => ?_⟩
  --> m : ℕ  ⊢ (long)
  have hd : ∏ k ∈ range 12, eliminate S0 k k k = dt := by
    simp only [prod_range_succ, prod_range_zero, one_mul, h0,h1,h2,h3,h4,h5,h6,h7,h8,h9,h10,h11]; /-> ⊢ S0 0 0 * S1 1 1 * S2 2 2 * S3 3 3 * S4 4 4 * S5 5 5 * S6 6 6 * S7 7 7 * S8 8 8 * S9 9 9 * S10 10 10 * S11 11 11 = dt -/ rfl
  rw [hd, h12]
  clear_value S12 dt
  refine if_congr Iff.rfl rfl (congrArg _ (congrArg₂ _ (congrArg _ ?_) ?_))
  --> ⊢ ∑ i ∈ range 12, ∑ k ∈ range 12, S0 i k * (uRat (uA a i) (B k) (r i k) + 23e-3 ^ 2 / 2 * (3 / 2 * q i k + ∑ c ∈ range 3, P i k c ^ 2)) * S12 k i = ∑ i, ∑ k, t1 (pa a) (act g (pa b)) (square 12 S12) i k
  · simp only [sum_range, t1, hs, hh, hr]; rfl
  --> ⊢ (∑ i ∈ range 12, ∑ j ∈ range i, ∑ k ∈ range 12, ∑ l ∈ range 12, if i / 6 = k / 6 ∧ j / 6 = l / 6 ∧ k ≠ l then S0 i k * S0 j l * uCo (q i k + q j l) (∑ c ∈ range 3, (P i k c - P j l c) ^ 2) * (S12 k i * S12 l j - S12 k j * S12 l i) else 0) = ∑ i, ∑ j < i, ∑ k, ∑ l, t2 (pa a) (act g (pa b)) (square 12 S12) i j k l
  · rw [sum_range]; refine sum_congr rfl fun i _ => ?_
    --> i : Fin 12;  x✝ : i ∈ univ
    --> ⊢ (∑ j ∈ range ↑i, ∑ k ∈ range 12, ∑ l ∈ range 12, if ↑i / 6 = k / 6 ∧ j / 6 = l / 6 ∧ k ≠ l then S0 (↑i) k * S0 j l * uCo (q (↑i) k + q j l) (∑ c ∈ range 3, (P (↑i) k c - P j l c) ^ 2) * (S12 k ↑i * S12 l j - S12 k j * S12 l ↑i) else 0) = …
    rw [← Nat.Iio_eq_range, ← Fin.map_valEmbedding_Iio, sum_map]
    --> ⊢ (∑ x < i, ∑ k ∈ range 12, ∑ l ∈ range 12, if ↑i / 6 = k / 6 ∧ Fin.valEmbedding x / 6 = l / 6 ∧ k ≠ l then S0 (↑i) k * S0 (Fin.valEmbedding x) l * uCo (q (↑i) k + q (Fin.valEmbedding x) l) (∑ c ∈ range 3, (P (↑i) k c - P (Fin.valEmbedding x) l c) ^ 2) * (S12 k ↑i * S12 l (Fin.valEmbedding x) - S12 k (Fin.valEmbedding x) * S12 l ↑i) else 0) = …
    simp only [sum_range, t2, hs, Fin.valEmbedding_apply]
    refine sum_congr rfl fun j _ => sum_congr rfl fun k _ => sum_congr rfl fun l _ => ?_
    --> j : Fin 12;  x✝² : j ∈ Iio i;  k : Fin 12;  x✝¹ : k ∈ univ;  l : Fin 12;  x✝ : l ∈ univ  ⊢ (long)
    split_ifs with h
    --> h : ↑i / 6 = ↑k / 6 ∧ ↑j / 6 = ↑l / 6 ∧ ↑k ≠ ↑l
    --> ⊢ S0 ↑i ↑k * S0 ↑j ↑l * uCo (q ↑i ↑k + q ↑j ↑l) (∑ i_1, (P ↑i ↑k ↑i_1 - P ↑j ↑l ↑i_1) ^ 2) * (S12 ↑k ↑i * S12 ↑l ↑j - S12 ↑k ↑j * S12 ↑l ↑i) = S0 ↑i ↑k * S0 ↑j ↑l * gg (pa a i).1 (pa a i).2 (act g (pa b) k).1 (act g (pa b) k).2 (pa a j).1 (pa a j).2 (act g (pa b) l).1 (act g (pa b) l).2 * (square 12 S12 k i * square 12 S12 l j - square 12 S12 k j * square 12 S12 l i)
    · rfl
    --> h : ¬(↑i / 6 = ↑k / 6 ∧ ↑j / 6 = ↑l / 6 ∧ ↑k ≠ ↑l)
    --> ⊢ 0 = S0 ↑i ↑k * S0 ↑j ↑l * gg (pa a i).1 (pa a i).2 (act g (pa b) k).1 (act g (pa b) k).2 (pa a j).1 (pa a j).2 (act g (pa b) l).1 (act g (pa b) l).2 * (square 12 S12 k i * square 12 S12 l j - square 12 S12 k j * square 12 S12 l i)
    · simp only [not_and_or, not_not] at h
      --> h : ¬↑i / 6 = ↑k / 6 ∨ ¬↑j / 6 = ↑l / 6 ∨ ↑k = ↑l
      rcases h with h | h | h
      --> h : ¬↑i / 6 = ↑k / 6
      · simp [S0, h]
      --> h : ¬↑j / 6 = ↑l / 6
      · simp [S0, h]
      --> h : ↑k = ↑l
      · rw [Fin.ext h]; /-> ⊢ 0 = S0 ↑i ↑l * S0 ↑j ↑l * gg (pa a i).1 (pa a i).2 (act g (pa b) l).1 (act g (pa b) l).2 (pa a j).1 (pa a j).2 (act g (pa b) l).1 (act g (pa b) l).2 * (square 12 S12 l i * square 12 S12 l j - square 12 S12 l j * square 12 S12 l i) -/ ring
lemma el2 {a b g} (h : 0 < |uEl a b g 0|) : ∃ t, Sm (pa a) (act g (pa b)) * t = 1 ∧ uEl a b g 1 = vl (pa a) (act g (pa b)) t := by
  obtain ⟨S, hs, e⟩ := el a b g
  --> S : ℕ → ℕ → ℝ;  hs : square 12 S = Sm (pa a) (act g (pa b))
  --> e : ∀ (m : ℕ), uEl a b g m = if m = 0 then ∏ k ∈ range 12, eliminate S k k k else (∏ k ∈ range 12, eliminate S k k k) * (-uE + ∑ i, ∑ k, t1 (pa a) (act g (pa b)) (square 12 (eliminate S 12)) i k + ∑ i, ∑ j < i, ∑ k, ∑ l, t2 (pa a) (act g (pa b)) (square 12 (eliminate S 12)) i j k l)
  rw [e, if_pos rfl, abs_pos, prod_ne_zero_iff] at h
  --> h : ∀ a ∈ range 12, eliminate S a a a ≠ 0
  have := Inverse.invariant2 (N := 12) (A := S) (fun k hk => h k (mem_range.2 hk)) 12 le_rfl
  --> this : square 12 (eliminate S 12) * Inverse.join 12 (square 12 S) 1 = Inverse.join 12 1 (square 12 S) ∧ (Inverse.join 12 (square 12 S) 1).det = ∏ l ∈ range 12, eliminate S l l l
  simp only [Inverse.join_last, hs] at this
  --> this : square 12 (eliminate S 12) * Sm (pa a) (act g (pa b)) = 1 ∧ Matrix.det (Sm (pa a) (act g (pa b))) = ∏ l ∈ range 12, eliminate S l l l
  refine ⟨_, mul_eq_one_comm.1 this.1, ?_⟩
  --> ⊢ uEl a b g 1 = vl (pa a) (act g (pa b)) (square 12 (eliminate S 12))
  rw [e, if_neg one_ne_zero, vl, this.2]
  --> ⊢ (∏ k ∈ range 12, eliminate S k k k) * (-uE + ∑ i, ∑ k, t1 (pa a) (act g (pa b)) (square 12 (eliminate S 12)) i k + ∑ i, ∑ j < i, ∑ k, ∑ l, t2 (pa a) (act g (pa b)) (square 12 (eliminate S 12)) i j k l) = (∏ l ∈ range 12, eliminate S l l l) * (-uE + ∑ i, ∑ k, t1 (pa a) (act g (pa b)) (square 12 (eliminate S 12)) i k + (∑ i, ∑ j, ∑ k, ∑ l, t2 (pa a) (act g (pa b)) (square 12 (eliminate S 12)) i j k l) / 2)
  generalize square 12 (eliminate S 12) = t, pa a = p, act g (pa b) = q
  --> t : Matrix (Fin 12) (Fin 12) ℝ;  p q : Pa
  --> ⊢ (∏ k ∈ range 12, eliminate S k k k) * (-uE + ∑ i, ∑ k, t1 p q t i k + ∑ i, ∑ j < i, ∑ k, ∑ l, t2 p q t i j k l) = (∏ l ∈ range 12, eliminate S l l l) * (-uE + ∑ i, ∑ k, t1 p q t i k + (∑ i, ∑ j, ∑ k, ∑ l, t2 p q t i j k l) / 2)
  rw [Sy_half (fun i j => ∑ k, ∑ l, t2 p q t i j k l)]
  --> ⊢ … = (∏ l ∈ range 12, eliminate S l l l) * (-uE + ∑ i, ∑ k, t1 p q t i k + (2 * ∑ i, ∑ j < i, ∑ k, ∑ l, t2 p q t i j k l + ∑ i, ∑ k, ∑ l, t2 p q t i i k l) / 2)
  · have this (i k l) : t2 p q t i i k l = 0 := by simp [t2]
    simp [this]
  --> ⊢ ∀ (i j : Fin 12), ∑ k, ∑ l, t2 p q t i j k l = ∑ k, ∑ l, t2 p q t j i k l
  · intro i j; rw [sum_comm]
    --> i j : Fin 12  ⊢ ∑ y, ∑ x, t2 p q t i j x y = ∑ k, ∑ l, t2 p q t j i k l
    refine sum_congr rfl fun k _ => sum_congr rfl fun l _ => ?_
    --> k : Fin 12;  x✝¹ : k ∈ univ;  l : Fin 12;  x✝ : l ∈ univ  ⊢ t2 p q t i j l k = t2 p q t j i k l
    have this (a A b B c C d D) : gg a A b B c C d D = gg c C d D a A b B := by
      unfold gg; rw [add_comm]; /-> ⊢ uCo (1 / (c + d) + 1 / (a + b)) (∑ k, (pc a A b B k - pc c C d D k) ^ 2) = uCo (1 / (c + d) + 1 / (a + b)) (∑ k, (pc c C d D k - pc a A b B k) ^ 2) -/ simp only [sub_sq_comm (pc a A b B _)]
    unfold t2; rw [this]; /-> ⊢ Sm p q i l * Sm p q j k * gg (p j).1 (p j).2 (q k).1 (q k).2 (p i).1 (p i).2 (q l).1 (q l).2 * (t l i * t k j - t l j * t k i) = Sm p q j k * Sm p q i l * gg (p j).1 (p j).2 (q k).1 (q k).2 (p i).1 (p i).2 (q l).1 (q l).2 * (t k j * t l i - t k i * t l j) -/ ring
lemma ts (s : Finset ℕ) (c : ℕ → ℝ) (u : ℕ → Config 12 → ℝ) (h : ∀ i ∈ s, Trial (u i) ∧ Pauli 6 (u i)) :
    Trial (fun x => ∑ i ∈ s, c i * u i x) ∧ Pauli 6 (fun x => ∑ i ∈ s, c i * u i x) := by
  refine ⟨Trial.sum _ fun i hi => by have := (h i hi).1; fun_prop, fun i j a b x => ?_⟩
  --> i j : Fin 12;  a : i ≠ j;  b : ↑i < 6 ↔ ↑j < 6;  x : Fin 12 → Space
  --> ⊢ (fun x => ∑ i ∈ s, c i * u i x) (x ∘ ⇑(Equiv.swap i j)) = -(fun x => ∑ i ∈ s, c i * u i x) x
  rw [← sum_neg_distrib]; /-> ⊢ (fun x => ∑ i ∈ s, c i * u i x) (x ∘ ⇑(Equiv.swap i j)) = ∑ x_1 ∈ s, -(c x_1 * u x_1 x) -/ exact sum_congr rfl fun k hk => by rw [(h k hk).2 i j a b]; /-> k : ℕ;  hk : k ∈ s  ⊢ c k * -u k x = -(c k * u k x) -/ ring
theorem upper (h : Up.Facts) : Sy.groundEnergy < uE := by
  obtain ⟨G, P, Z, E, -⟩ := h
  --> G : ∀ g < 96, ∀ h < 96, uMul g h < 96 ∧ (∀ f < 96, uMul g h ≠ uMul g f ∨ h = f) ∧ (∀ i < 12, uFl (uMul g h) i = uFl h (uFl g i)) ∧ ∀ k < 3, uPm (uMul g h) k = uPm h (uPm g k) ∧ uSg (uMul g h) k = (uSg g k + uSg h (uPm g k)) % 2
  --> P : ∀ a < uK, ∀ i < 12, 0 < uA a i;  Z : ∀ a < uK, ∀ b < a + 1, ∀ g < 96, 0 < |uEl a b g 0|
  --> E : ∑ a ∈ range uK, ∑ b ∈ range uK, (uC a * if b ≤ a then uM a b else uM b a) * uC b < 0
  have po {a} (ha : a<uK) : Pos (pa a) := fun i => P a ha i i.2
  have po2 {a} (ha : a<uK) (g) : Pos (act g (pa a)) := fun i => po ha _
  let u a x := ∑ g ∈ range 96, 1 * sl (act g (pa a)) x
  have tu (a) (ha : a ∈ range uK) : Trial (u a) ∧ Pauli 6 (u a) :=
    ts _ _ _ fun g _ => ⟨trial_slater (tr (po2 (mem_range.1 ha) g)), pauli_slater _⟩
  have m {a b} (ha : a<uK) (l : b≤a) : BB (u a) (u b) = 96 * uM a b := by
    have hb : b<uK := by omega
    rw [BB_sum _ _ (fun g => sl (act g (pa a))) (fun g => sl (act g (pa b))) (fun g _ => trial_slater (tr (po2 ha g))) (fun g _ => trial_slater (tr (po2 hb g))), sum_congr rfl (g := fun _ => uM a b)]
    --> ⊢ ∑ x ∈ range 96, uM a b = 96 * uM a b
    · simp
    --> ⊢ ∀ x ∈ range 96, ∑ j ∈ range 96, 1 * BB (sl (act x (pa a))) (sl (act j (pa b))) * 1 = uM a b
    intro g hg; rw [mem_range] at hg
    --> g : ℕ;  hg : g < 96  ⊢ ∑ j ∈ range 96, 1 * BB (sl (act g (pa a))) (sl (act j (pa b))) * 1 = uM a b
    rw [uM, if_pos l, sum_range, sum_range]; symm
    --> ⊢ ∑ i, uEl a b (↑i) 1 = ∑ i, 1 * BB (sl (act g (pa a))) (sl (act (↑i) (pa b))) * 1
    refine Fintype.sum_bijective (fun h : Fin 96 => (⟨uMul g h, (G g hg h h.2).1⟩ : Fin 96)) (Finite.injective_iff_bijective.1 fun i j e =>
      Fin.ext (((G g hg i i.2).2.1 j j.2).resolve_left (not_not.2 (congrArg Fin.val e)))) _ _ fun h => ?_
    --> h : Fin 96  ⊢ uEl a b (↑h) 1 = 1 * BB (sl (act g (pa a))) (sl (act (↑⟨uMul g ↑h, ⋯⟩) (pa b))) * 1
    obtain ⟨t, t1, t2⟩ := el2 (Z a ha b (by omega) h h.2)
    --> t : Ma;  t1 : Sm (pa a) (act (↑h) (pa b)) * t = 1
    --> t2 : uEl a b (↑h) 1 = vl (pa a) (act (↑h) (pa b)) t
    obtain ⟨-, -, f, r⟩ := G g hg h h.2
    --> left✝¹ : uMul g ↑h < 96;  left✝ : ∀ f < 96, uMul g ↑h ≠ uMul g f ∨ ↑h = f
    --> f : ∀ i < 12, uFl (uMul g ↑h) i = uFl (↑h) (uFl g i)
    --> r : ∀ k < 3, uPm (uMul g ↑h) k = uPm (↑h) (uPm g k) ∧ uSg (uMul g ↑h) k = (uSg g k + uSg (↑h) (uPm g k)) % 2
    have : act (uMul g h) (pa b) = act g (act h (pa b)) := by
      funext i
      --> i : Fin 12  ⊢ act (uMul g ↑h) (pa b) i = act g (act (↑h) (pa b)) i
      simp only [act, ro, pa, fl, pm, f i i.2, fun k : Fin 3 => r k k.2, ← neg_one_pow_eq_pow_mod_two, pow_add, mul_assoc]
    simp only [this, one_mul, mul_one]
    --> ⊢ uEl a b (↑h) 1 = BB (sl (act g (pa a))) (sl (act g (act (↑h) (pa b))))
    rw [t2, BB_act hg (po ha) (po2 hb _) t1]
  have T := ts _ uC u tu
  --> T : (Trial fun x => ∑ i ∈ range uK, uC i * u i x) ∧ Pauli 6 fun x => ∑ i ∈ range uK, uC i * u i x
  refine Sy_reg.groundEnergy_lt ((smoothable_pauli 6).admits T.1 T.2) ?_
  --> ⊢ (Sy.energy fun x => ∑ i ∈ range uK, uC i * u i x) < uE * ∫ (x : Config 12), (∑ i ∈ range uK, uC i * u i x) ^ 2
  have := BB_sum _ uC u u (fun a h => (tu a h).1) (fun a h => (tu a h).1)
  --> this : (BB (fun x => ∑ i ∈ range uK, uC i * u i x) fun x => ∑ i ∈ range uK, uC i * u i x) = ∑ i ∈ range uK, ∑ j ∈ range uK, uC i * BB (u i) (u j) * uC j
  rw [BB, form_self] at this
  --> this : (Sy.energy …) - uE * ∫ (x : Config 12), (∑ i ∈ range uK, uC i * u i x) * ∑ i ∈ range uK, uC i * u i x = …
  simp only [sq]
  --> ⊢ … < uE * ∫ (x : Config 12), (∑ i ∈ range uK, uC i * u i x) * ∑ i ∈ range uK, uC i * u i x
  rw [← sub_neg, this]
  --> ⊢ ∑ i ∈ range uK, ∑ j ∈ range uK, uC i * BB (u i) (u j) * uC j < 0
  refine lt_of_eq_of_lt ?_ (mul_neg_of_pos_of_neg (by norm_num : (0:ℝ)<96) E)
  --> ⊢ … = 96 * ∑ a ∈ range uK, ∑ b ∈ range uK, (uC a * if b ≤ a then uM a b else uM b a) * uC b
  simp only [mul_sum]
  --> ⊢ … = ∑ x ∈ range uK, ∑ i ∈ range uK, 96 * ((uC x * if i ≤ x then uM x i else uM i x) * uC i)
  refine sum_congr rfl fun a ha => sum_congr rfl fun b hb => ?_
  --> a : ℕ;  ha : a ∈ range uK;  b : ℕ;  hb : b ∈ range uK
  --> ⊢ uC a * BB (u a) (u b) * uC b = 96 * ((uC a * if b ≤ a then uM a b else uM b a) * uC b)
  split_ifs with l
  --> l : b ≤ a  ⊢ uC a * BB (u a) (u b) * uC b = 96 * (uC a * uM a b * uC b)
  · rw [m (mem_range.1 ha) l]; /-> ⊢ uC a * (96 * uM a b) * uC b = 96 * (uC a * uM a b * uC b) -/ ring
  --> l : ¬b ≤ a  ⊢ uC a * BB (u a) (u b) * uC b = 96 * (uC a * uM b a * uC b)
  · rw [show BB (u a) (u b) = BB (u b) (u a) by unfold BB; rw [form_comm]; simp only [mul_comm], m (mem_range.1 hb) (by omega)]; /-> ⊢ uC a * (96 * uM b a) * uC b = 96 * (uC a * uM b a * uC b) -/ ring
end UB
end
end

-- Module Main
theorem Facts.Lo (h : _root_.Facts) : Lo.Facts := …  -- left out, as it's much like another proof
theorem Facts.Up (h : _root_.Facts) : Up.Facts := …  -- left out, as it's much like another proof
section
theorem main : Facts → Claim (3.9801607) ∧ ¬Claim (4.11212) := fun h =>
  ⟨LB.lower h.Lo, not_le.2 (UB.upper h.Up)⟩
end
```
